# Energy of H₅⁴⁺ in a planar arrangement: bounds proved in Lean

## Problem

I want rigorous lower and upper bounds on the ground-state energy of H₅⁴⁺ in a planar arrangement, in hartree. It has one electron. The Hamiltonian is the nonrelativistic Coulomb one, with fixed point nuclei, and the energy includes their repulsion. The Lean file below gives their positions in bohr.

## Result

The exact value is between 1.378956995747724807196312519599999 and 1.378956995747724807196321689599999. The bounds differ by 6.6e-24 of the upper one.

## The claim in Lean 4

```lean
import Mathlib

open MeasureTheory

abbrev Space := EuclideanSpace ℝ (Fin 3)

/-- `N` quantum particles: their masses, their potential energy, and a condition on their wave function. -/
structure Particles (N : ℕ) where
  mass : Fin N → ℝ
  potential : (Fin N → Space) → ℝ
  Allowed : ((Fin N → Space) → ℝ) → Prop

def Particles.IsState {N : ℕ} (S : Particles N) (ψ : (Fin N → Space) → ℝ) : Prop :=
  ContDiff ℝ (⊤ : ℕ∞) ψ ∧ HasCompactSupport ψ ∧ S.Allowed ψ ∧ ∫ x, ψ x ^ 2 = 1

noncomputable def kinetic {N : ℕ} (mass : Fin N → ℝ) (ψ : (Fin N → Space) → ℝ)
    (x : Fin N → Space) : ℝ :=
  ∑ i, ∑ k, fderiv ℝ ψ x (Pi.single i (EuclideanSpace.single k 1)) ^ 2 / (2 * mass i)

noncomputable def Particles.energy {N : ℕ} (S : Particles N) (ψ : (Fin N → Space) → ℝ) : ℝ :=
  ∫ x, (kinetic S.mass ψ x + S.potential x * ψ x ^ 2)

noncomputable def Particles.groundEnergy {N : ℕ} (S : Particles N) : ℝ :=
  sInf (S.energy '' {ψ | S.IsState ψ})

/-- The Pauli principle for electrons, of which the first `up` have spin up and the rest spin down. -/
def Pauli {N : ℕ} (up : ℕ) (ψ : (Fin N → Space) → ℝ) : Prop :=
  ∀ i j : Fin N, i ≠ j → (i.val < up ↔ j.val < up) → ∀ x, ψ (x ∘ Equiv.swap i j) = -ψ x

/-- The Coulomb energy of electrons at `x`, among nuclei given as (charge, position). -/
noncomputable def coulomb {N : ℕ} (nuclei : List (ℝ × Space)) (x : Fin N → Space) : ℝ :=
  ∑ i, ((∑ j ∈ Finset.Iio i, 1 / ‖x i - x j‖) - (nuclei.map fun n => n.1 / ‖x i - n.2‖).sum)

/-- The Coulomb repulsion of the nuclei, with each pair counted once. -/
noncomputable def nuclearRepulsion : List (ℝ × Space) → ℝ
  | [] => 0
  | n :: rest => (rest.map fun m => n.1 * m.1 / ‖n.2 - m.2‖).sum + nuclearRepulsion rest

/-- `N` electrons, `up` of them with spin up, among fixed nuclei. -/
noncomputable def molecule (N up : ℕ) (nuclei : List (ℝ × Space)) : Particles N where
  mass _ := 1
  potential x := coulomb nuclei x + nuclearRepulsion nuclei
  Allowed := Pauli up

/-- The same particles, with a further condition on their wave function. -/
def Particles.restrict {N : ℕ} (S : Particles N) (P : ((Fin N → Space) → ℝ) → Prop) : Particles N :=
  { S with Allowed := fun ψ => S.Allowed ψ ∧ P ψ }

/-- The same particles, with `V` added to their potential energy. -/
def Particles.perturb {N : ℕ} (S : Particles N) (V : (Fin N → Space) → ℝ) : Particles N :=
  { S with potential := fun x => S.potential x + V x }

/-- The energy levels, by the min-max principle. They are counted from 0, with multiplicity. -/
noncomputable def Particles.level {N : ℕ} (S : Particles N) (k : ℕ) : ℝ :=
  sInf {E | ∃ ψ : Fin (k + 1) → (Fin N → Space) → ℝ, ∀ c : Fin (k + 1) → ℝ, ∑ a, c a ^ 2 = 1 →
    S.IsState (∑ a, c a • ψ a) ∧ S.energy (∑ a, c a • ψ a) ≤ E}

noncomputable def mean {N : ℕ} (f ψ : (Fin N → Space) → ℝ) : ℝ :=
  ∫ x, f x * ψ x ^ 2

/-- The value of `A` in the ground state, or its least value if there are several: the lower limit of
`A ψ` as the energy of `ψ` tends to the lowest. -/
noncomputable def Particles.groundValue {N : ℕ} (S : Particles N) (A : ((Fin N → Space) → ℝ) → ℝ) : ℝ :=
  sSup {a | ∃ ε > 0, ∀ ψ, S.IsState ψ → S.energy ψ ≤ S.groundEnergy + ε → a ≤ A ψ}

noncomputable def nuclei : List (ℝ × Space) :=
  [(1, !₂[-1.626, 1.301, 0]), (1, !₂[-0.079, 0.182, 0]), (1, !₂[1.411, 1.968, 0]),
   (1, !₂[-0.813, -1.652, 0]), (1, !₂[1.107, -1.799, 0])]

noncomputable def quantity : ℝ :=
  (molecule 1 1 nuclei).groundEnergy

def Claim (bound : ℝ) : Prop :=
  bound ≤ quantity
```

## Numerical facts

These assertions were checked in ball arithmetic. The proof assumes them, as the proposition `Facts` about exact real numbers, with their definitions in the namespace `Numerics`. A body of `...` stands for an array in the certificate.

```python
# Left out here: 63 repetitive lines, which define qm_gauss_derivative, qm_gauss_coefficient, qm_boys_down, qm_hermite_coulomb, qm_expansion, qm_product, qm_overlap, qm_slopes, qm_triple.

def sl(n: Nat) -> Nat:
    return ((((0 if n < 5 else ((0 if n < 6 else 1) if n < 8 else 1)) if n < 11 else (1 if n < 16 else (1 if n < 19 else (1 if n < 20 else (1 if n < 21 else 2))))) if n < 22 else (2 if n < 33 else (2 if n < 39 else ((2 if n < 40 else (2 if n < 41 else 3)) if n < 42 else 3)))) if n < 45 else ((3 if n < 56 else (3 if n < 62 else 4)) if n < 68 else (4 if n < 79 else (((4 if n < 80 else 5) if n < 82 else 5) if n < 85 else 5))))
# Left out here: 6 repetitive lines, which define sm, ss, sj.

@table(5)
def nx(n: Nat) -> Real:
    return ((real(-1.626) if n < 1 else real(-0.079)) if n < 2 else (real(1.411) if n < 3 else (real(-0.813) if n < 4 else real(1.107))))
@table(5)
def ny(n: Nat) -> Real:
    return ((real(1.301) if n < 1 else real(0.182)) if n < 2 else (real(1.968) if n < 3 else (real(-1.652) if n < 4 else real(-1.799))))
@table(5,5)
def hh(a: Nat, b: Nat) -> Real:
    return sqrt((nx(b)-nx(a))**2+(ny(b)-ny(a))**2)/2
@table(5,5)
def cx(a: Nat, b: Nat) -> Real:
    return (nx(b)-nx(a))/(2*hh(a,b))
@table(5,5)
def cy(a: Nat, b: Nat) -> Real:
    return (ny(b)-ny(a))/(2*hh(a,b))
def ac(p: Nat) -> Real:
    return 2*pi if p==0 else 0 if p==1 else (real(p)-1)/p*ac(p-2)
def an(q: Nat, p: Nat) -> Real:
    return ac(p) if q==0 else 0 if q==1 else an(q-2,p)-an(q-2,p+2)
def x0(i: Nat, b: Real) -> Real:
    return exp(-b)/b if i==0 else (exp(-b)+i*x0(i-1,b))/b
def x1(t: Nat, i: Nat, b: Real) -> Real:
    return x0(i,b) if t==0 else x1(t-1,i+2,b)-x1(t-1,i,b)
def e1(t: Nat, j: Nat) -> Real:
    return (1-(-1)**(j+1))/(real(j)+1) if t==0 else e1(t-1,j)-e1(t-1,j+2)
@table(5,5,11,11,11,11)
def mo(a: Nat, b: Nat, i: Nat, j: Nat, p: Nat, q: Nat) -> Real:
    h=hh(a,b)
    t=(p+q)//2
    return h**2*(h**2)**t*(x1(t,i+1,4.4*h)*e1(t,j)*an(q,p)-x1(t,i,4.4*h)*e1(t,j+1)*an(q,p))
@table(91)
def nr(n: Nat) -> Real:
    l=sl(n)
    m=sm(n)
    j=sj(n)
    return (2*2.2)**(l+1)*sqrt(factorial(j)/factorial(j+2*l+1))*sqrt((2*real(l)+1)*factorial(l-m)/((real(4) if m==0 else real(2))*pi*factorial(l+m)))
@table(91,6)
def lc(n: Nat, k: Nat) -> Real:
    return (-1)**k*choose(sj(n)+(2*sl(n)+1),k+(2*sl(n)+1))/factorial(k)*(2*2.2)**k
def plA(m: Nat, a: Nat, b: Nat, w: Nat, i: Nat, j: Nat, p: Nat, q: Nat, o: Real, u: Real, v: Real) -> Real:
    return mo(a,b,i,j,p,q)*u if m==0 else o*plA(m-1,a,b,w,i,j,p,q,o,u,v)+hh(a,b)*plA(m-1,a,b,w,i+1,j+1,p,q,o,u,v)+plA(m-1,a,b,w,i,j,p+1,q,o,-v,u)
def ro(m: Nat, a: Nat, b: Nat, k: Nat, u: Real, v: Real) -> Real:
    return (u if k==0 else v) if m==0 else (ro(m-1,a,b,0,u,v)*cx(a,b)-ro(m-1,a,b,1,u,v)*cy(a,b) if k==0 else ro(m-1,a,b,0,u,v)*cy(a,b)+ro(m-1,a,b,1,u,v)*cx(a,b))
@table(91,5,5,2)
def rt(n: Nat, a: Nat, b: Nat, k: Nat) -> Real:
    return ro(sm(n),a,b,k,1-real(ss(n)),-real(ss(n)))
def lgA(k: Nat, n: Nat, a: Nat, b: Nat, w: Nat, i: Nat, j: Nat, p: Nat, q: Nat, o: Real) -> Real:
    return prod(2*real(t)+1 for t in range(sm(n)))*plA(sm(n),a,b,w,i,j,p,q,o,rt(n,a,b,0),rt(n,a,b,1)) if k==0 else (2*real(sm(n))+1)*lgA(k-1,n,a,b,w,i,j,p,q+1,o) if k==1 else (2*real(k)+2*real(sm(n))-1)/k*lgA(k-1,n,a,b,w,i,j,p,q+1,o)-(real(k)+2*real(sm(n))-1)/k*(hh(a,b)**2*lgA(k-2,n,a,b,w,i+2,j,p,q,o)+2*hh(a,b)*o*lgA(k-2,n,a,b,w,i+1,j+1,p,q,o)+o**2*lgA(k-2,n,a,b,w,i,j+2,p,q,o))
def rpA(k: Nat, n: Nat, a: Nat, b: Nat, w: Nat, i: Nat, j: Nat, p: Nat, q: Nat, o: Real) -> Real:
    return lgA(sl(n)-sm(n),n,a,b,w,i,j,p,q,o) if k==0 else hh(a,b)*rpA(k-1,n,a,b,w,i+1,j,p,q,o)+o*rpA(k-1,n,a,b,w,i,j+1,p,q,o)
def stA(n: Nat, a: Nat, b: Nat, w: Nat, i: Nat, j: Nat, p: Nat, q: Nat, o: Real) -> Real:
    return nr(n)*sum(lc(n,k)*rpA(k,n,a,b,w,i,j,p,q,o) for k in range(sj(n)+1))
@table(5,5,91,6,6,6,6)
def tt(a: Nat, b: Nat, w: Nat, i: Nat, j: Nat, p: Nat, q: Nat) -> Real:
    return 0 if a==b else stA(w,a,b,0,i,j,p,q,hh(a,b))
def plB(m: Nat, a: Nat, b: Nat, w: Nat, i: Nat, j: Nat, p: Nat, q: Nat, o: Real, u: Real, v: Real) -> Real:
    return tt(a,b,w,i,j,p,q)*u if m==0 else o*plB(m-1,a,b,w,i,j,p,q,o,u,v)+hh(a,b)*plB(m-1,a,b,w,i+1,j+1,p,q,o,u,v)+plB(m-1,a,b,w,i,j,p+1,q,o,-v,u)
def lgB(k: Nat, n: Nat, a: Nat, b: Nat, w: Nat, i: Nat, j: Nat, p: Nat, q: Nat, o: Real) -> Real:
    return prod(2*real(t)+1 for t in range(sm(n)))*plB(sm(n),a,b,w,i,j,p,q,o,rt(n,a,b,0),rt(n,a,b,1)) if k==0 else (2*real(sm(n))+1)*lgB(k-1,n,a,b,w,i,j,p,q+1,o) if k==1 else (2*real(k)+2*real(sm(n))-1)/k*lgB(k-1,n,a,b,w,i,j,p,q+1,o)-(real(k)+2*real(sm(n))-1)/k*(hh(a,b)**2*lgB(k-2,n,a,b,w,i+2,j,p,q,o)+2*hh(a,b)*o*lgB(k-2,n,a,b,w,i+1,j+1,p,q,o)+o**2*lgB(k-2,n,a,b,w,i,j+2,p,q,o))
def rpB(k: Nat, n: Nat, a: Nat, b: Nat, w: Nat, i: Nat, j: Nat, p: Nat, q: Nat, o: Real) -> Real:
    return lgB(sl(n)-sm(n),n,a,b,w,i,j,p,q,o) if k==0 else hh(a,b)*rpB(k-1,n,a,b,w,i+1,j,p,q,o)+o*rpB(k-1,n,a,b,w,i,j+1,p,q,o)
def stB(n: Nat, a: Nat, b: Nat, w: Nat, i: Nat, j: Nat, p: Nat, q: Nat, o: Real) -> Real:
    return nr(n)*sum(lc(n,k)*rpB(k,n,a,b,w,i,j,p,q,o) for k in range(sj(n)+1))
@table(5,5,91,91)
def gm(a: Nat, b: Nat, w: Nat, n: Nat) -> Real:
    return (real(1) if w==n else real(0)) if a==b else stB(n,a,b,w,0,0,0,0,-hh(a,b))
def ww(i: Nat) -> Real:
    return 2.2*(6-real(sl(i%91))-sj(i%91))
def kk(i: Nat) -> Real:
    return 2.2*(real(sj(i%91))+sl(i%91)+1)
def zz(i: Nat) -> Real: ...
def gam() -> Real: ...
assert psd(455, lambda i,j: ((10.4-15.4*gam())*ww(i) if i==j else 0)+zz(i)*zz(j)-ww(i)*gm(i//91,j//91,i%91,j%91)*(ww(j)/kk(j)))

def nn() -> Nat: ...
def ga(i: Nat) -> Real: ...
def gx(i: Nat) -> Real: ...
def gy(i: Nat) -> Real: ...
def cf(a: Nat, i: Nat, k: Nat) -> Real: ...
@table(nn())
def cc(i: Nat) -> Real:
    return cf(0,i,0)+cf(0,i,1)
@table(5,nn())
def dd(a: Nat, i: Nat) -> Real:
    return cf(a+1,i,0)+cf(a+1,i,1)
hp = sqrt(pi)/2
rep = sum(sum(1/(2*hh(b,a)) for b in range(a)) for a in range(5))
def bz(x: Real) -> Real:
    r=sqrt(x)
    return hp*erf(r)/r if 0.000000000001 < x else boys(0,x)
def uu(i: Nat, L: Real) -> Real:
    return -L*cc(i)-sum(dd(a,i) for a in range(5))
def xx(a: Nat, p: Real, x: Real, y: Real) -> Real:
    u=x-nx(a)
    v=y-ny(a)
    return p*(u*u+v*v)
def up(i: Nat, j: Nat, U: Real) -> Real:
    p=ga(i)+ga(j)
    dx=gx(i)-gx(j)
    dy=gy(i)-gy(j)
    mu=ga(i)*ga(j)/p
    t=mu*(dx*dx+dy*dy)
    px=(ga(i)*gx(i)+ga(j)*gx(j))/p
    py=(ga(i)*gy(i)+ga(j)*gy(j))/p
    v=pi/p
    K=exp(-t)*v
    r=sqrt(v)
    return cc(i)*cc(j)*K*(r*(mu*(3-2*t)-U)-2*sum(bz(xx(a,p,px,py)) for a in range(5)))
def ft(x: Real, c: Real, d: Real) -> Real:
    return (c+d*(x+x+1))*bz(x)+d*exp(-x)
def lo(i: Nat, j: Nat, L: Real) -> Real:
    p=ga(i)+ga(j)
    dx=gx(i)-gx(j)
    dy=gy(i)-gy(j)
    mu=ga(i)*ga(j)/p
    t=mu*(dx*dx+dy*dy)
    px=(ga(i)*gx(i)+ga(j)*gx(j))/p
    py=(ga(i)*gy(i)+ga(j)*gy(j))/p
    v=pi/p
    K=exp(-t)*v
    r=sqrt(v)
    c=cc(i)*cc(j)
    T=mu*(3-2*t)
    ui=uu(i,L)
    uj=uu(j,L)
    w=(2*gam()+3)*c*p/1.5
    return K*(r*(c*(gam()*(T-L)-3*T-3*L)-4.5*(ui*cc(j)+uj*cc(i)))-1.5/p*sum(ft(xx(a,p,px,py),w,dd(a,i)*dd(a,j)) for a in range(5)))-3*ui*uj*pi*r/(ga(i)*ga(j))*bz(t)
def upS(E: Real) -> Real:
    return sum(up(i,i,E)+2*sum(up(i,j,E) for j in range(i)) for i in range(nn()))
def loS(E: Real) -> Real:
    return sum(lo(i,i,E)+2*sum(lo(i,j,E) for j in range(i)) for i in range(nn()))

assert all(0<ga(i) for i in range(nn()))
assert 0<gam()
assert gam()<0.5
assert 1.378956995747724807196321689599999-rep<=-2.42
def rd(i: Nat, a: Nat, k: Nat) -> Real: ...
def rb(i: Nat, a: Nat) -> Real:
    return rd(i,a,0)+rd(i,a,1)+rd(i,a,2)
def fb(b: Real, x: Real, c: Real, d: Real) -> Real:
    return (c+d*(x+x+1))*b+d*exp(-x)
def row(i: Nat, U: Real, L: Real) -> Real:
    @table(i+1)
    def PP(j: Nat) -> Real:
        return ga(i)+ga(j)
    @table(i+1)
    def PX(j: Nat) -> Real:
        return (ga(i)*gx(i)+ga(j)*gx(j))/PP(j)
    @table(i+1)
    def PY(j: Nat) -> Real:
        return (ga(i)*gy(i)+ga(j)*gy(j))/PP(j)
    @table(i+1,5)
    def XX(j: Nat, a: Nat) -> Real:
        return xx(a,PP(j),PX(j),PY(j))
    @table(i+1,5)
    def BB(j: Nat, a: Nat) -> Real:
        return bz(XX(j,a))
    ui=uu(i,L)
    def upJ(j: Nat) -> Real:
        p=ga(i)+ga(j)
        dx=gx(i)-gx(j)
        dy=gy(i)-gy(j)
        mu=ga(i)*ga(j)/p
        t=mu*(dx*dx+dy*dy)
        v=pi/p
        K=exp(-t)*v
        r=sqrt(v)
        return cc(i)*cc(j)*K*(r*(mu*(3-2*t)-U)-2*sum(BB(j,a) for a in range(5)))
    def loJ(j: Nat) -> Real:
        p=ga(i)+ga(j)
        dx=gx(i)-gx(j)
        dy=gy(i)-gy(j)
        mu=ga(i)*ga(j)/p
        t=mu*(dx*dx+dy*dy)
        v=pi/p
        K=exp(-t)*v
        r=sqrt(v)
        c=cc(i)*cc(j)
        T=mu*(3-2*t)
        uj=uu(j,L)
        w=(2*gam()+3)*c*p/1.5
        return K*(r*(c*(gam()*(T-L)-3*T-3*L)-4.5*(ui*cc(j)+uj*cc(i)))-1.5/p*sum(fb(BB(j,a),XX(j,a),w,dd(a,i)*dd(a,j)) for a in range(5)))-3*ui*uj*pi*r/(ga(i)*ga(j))*bz(t)
    A=upJ(i)+2*sum(upJ(j) for j in range(i))
    B=loJ(i)+2*sum(loJ(j) for j in range(i))
    return max(A-rb(i,0),rb(i,1)-B)
assert show(sum(rb(i,0) for i in range(nn())))<0
assert 0<show(sum(rb(i,1) for i in range(nn())))
assert all(row(i,1.378956995747724807196321689599999-rep,1.378956995747724807196312519599999-rep)<0 for i in range(nn()))
```

The certificate's arrays, by value or by size: nn = 13630; ga: 13630; gx: 13630; gy: 13630; cf: 6 × 13630 × 2; zz: 455; gam = 0.11973846425819412; rd: 13630 × 2 × 3.

The calls to `show` printed:

```text
[-1.999260609760905033524255e-26 +/- 2.40e-37]
[2.410161278583533110271011e-26 +/- 1.06e-33]
```

## Proof

Comments that start with `-->` or `/->` are Lean's own output: what is new in the first goal and its hypotheses before the next tactic, apart from very long entries. In them, … is a subterm that hasn't changed since that goal or hypothesis was last shown.

```lean
-- Left out here: 1161 repetitive declarations (Config, unit, unitOf, …, Facts).
section
noncomputable section
open QM Numerics Finset Real
def qq (n : ℕ) : ℕ×ℤ×ℕ := (sl n,if ss n=0 then sm n else -(sm n:ℤ),sj n)
lemma qq_ok : ∀ n<91, qq n ∈ hydrogenShells 6 ∧ (qq n).2.1.natAbs=sm n ∧ ss n=if 0≤(qq n).2.1 then 0 else 1 := by decide +kernel
lemma qq_inj : ∀ n<91, ∀ m<91, qq n=qq m ↔ n=m := by decide +kernel
lemma qq_im : hydrogenShells 6=(range 91).image qq := by decide +kernel
def pol (n : ℕ) (x : Space) := nr n*∑ k ∈ range (sj n+1), lc n k*‖x‖^k*Harmonic.raw (Harmonic.phase (qq n).2.1) (sm n) (sl n-sm n) x
lemma pol_ok {n} (h : n<91) (x) : sturmian 2.2 (qq n) x=pol n x*exp (-2.2*‖x‖) := by
 obtain ⟨A,B,-⟩ := qq_ok n h
 --> A : qq n ∈ hydrogenShells 6;  B : (qq n).2.1.natAbs = sm n
 have C : (qq n).2.1=0 ↔ sm n=0 := by omega
 have e : qq n=(sl n,(qq n).2.1,sj n) := by simp only [qq]
 have v := Hydrogen.valid A
 --> v : (qq n).2.1 ∈ Icc (-↑(qq n).1) ↑(qq n).1
 rw [show (qq n).1=sl n by simp only [qq]] at v
 --> v : (qq n).2.1 ∈ Icc (-↑(sl n)) ↑(sl n)
 conv_lhs => rw [e,sturmian_eq v]
 --> ⊢ (2 * 2.2) ^ (sl n + 1) * √(↑(sj n).factorial / ↑(sj n + 2 * sl n + 1).factorial) * laguerre (sj n) (2 * sl n + 1) (2 * 2.2 * ‖x‖) * solidHarmonic (sl n) (qq n).2.1 x * rexp (-2.2 * ‖x‖) = pol n x * rexp (-2.2 * ‖x‖)
 simp only [Harmonic.solid_eq,Harmonic.scale,B,C,pol,nr,lc,laguerre,mul_sum,sum_mul,mul_pow]
 refine sum_congr rfl fun _ _ => ?_
 --> x✝ : x✝¹ ∈ range (sj n + 1)  ⊢ (long)
 push_cast; ring
lemma rt_ok (n a b) (h : n<91) : (⟨rt n a b 0,rt n a b 1⟩:ℂ)=Harmonic.phase (qq n).2.1*(⟨cx a b,cy a b⟩:ℂ)^sm n := by
 have A (m u v) : (⟨ro m a b 0 u v,ro m a b 1 u v⟩:ℂ)=⟨u,v⟩*(⟨cx a b,cy a b⟩:ℂ)^m := by
  induction m with
  --> ⊢ { re := ro 0 a b 0 u v, im := ro 0 a b 1 u v } = { re := u, im := v } * { re := cx a b, im := cy a b } ^ 0
  | zero => simp [ro]
  --> ih : { re := ro m a b 0 u v, im := ro m a b 1 u v } = { re := u, im := v } * { re := cx a b, im := cy a b } ^ m
  --> ⊢ { re := ro (m + 1) a b 0 u v, im := ro (m + 1) a b 1 u v } = { re := u, im := v } * { re := cx a b, im := cy a b } ^ (m + 1)
  | succ m ih => rw [pow_succ,←mul_assoc,←ih]; /-> ⊢ … = { re := ro m a b 0 u v, im := ro m a b 1 u v } * { re := cx a b, im := cy a b } -/ apply Complex.ext <;> (dsimp only; rw [ro]; simp)
 unfold rt; rw [A,(qq_ok n h).2.2,Harmonic.phase]; congr 1
 --> ⊢ { re := 1 - ↑(if 0 ≤ (qq n).2.1 then 0 else 1), im := -↑(if 0 ≤ (qq n).2.1 then 0 else 1) } = if 0 ≤ (qq n).2.1 then 1 else -Complex.I
 split_ifs <;> simp [Complex.ext_iff]
def HI {X} [MeasurableSpace X] (μ : Measure X) (f : X → ℝ) (r : ℝ) := Integrable f μ ∧ ∫ x, f x ∂μ=r
section
variable {X Y : Type} [MeasurableSpace X] [MeasurableSpace Y] {μ : Measure X} {ν : Measure Y} {f g : X → ℝ} {r s : ℝ}
lemma HI.cg (h : HI μ f r) (a : ∀ x,f x=g x) (b : r=s) : HI μ g s := by rwa [←funext a,←b]
lemma HI.add (h : HI μ f r) (k : HI μ g s) : HI μ (fun x => f x+g x) (r+s) := ⟨h.1.add k.1,by rw [integral_add h.1 k.1,h.2,k.2]⟩
lemma HI.sub (h : HI μ f r) (k : HI μ g s) : HI μ (fun x => f x-g x) (r-s) := ⟨h.1.sub k.1,by rw [integral_sub h.1 k.1,h.2,k.2]⟩
lemma HI.mul (h : HI μ f r) (c : ℝ) : HI μ (fun x => c*f x) (c*r) := ⟨h.1.const_mul c,by rw [integral_const_mul,h.2]⟩
lemma HI.prod [SFinite μ] [SFinite ν] {g : Y → ℝ} (h : HI μ f r) (k : HI ν g s) : HI (μ.prod ν) (fun x => f x.1*g x.2) (r*s) := ⟨h.1.mul_prod k.1,by rw [integral_prod_mul,h.2,k.2]⟩
end
def Rpr (ξ η v z f : Space → ℝ) (T : ℕ → ℕ → ℕ → ℕ → ℝ) := ∀ i j p q, HI volume (fun x => f x*(ξ x^i*η x^j*v x^p*z x^q)) (T i j p q)
namespace Rpr
variable {ξ η v z f g : Space → ℝ} {T U : ℕ → ℕ → ℕ → ℕ → ℝ}
lemma cg (h : Rpr ξ η v z f T) (a : ∀ x,f x=g x) (b : ∀ i j p q,T i j p q=U i j p q) : Rpr ξ η v z g U := fun i j p q => (h i j p q).cg (by simp [a]) (b ..)
lemma add (h : Rpr ξ η v z f T) (k : Rpr ξ η v z g U) : Rpr ξ η v z (fun x => f x+g x) (fun i j p q => T i j p q+U i j p q) := fun i j p q => ((h i j p q).add (k i j p q)).cg (by intro; ring) rfl
lemma mul (h : Rpr ξ η v z f T) (c : ℝ) : Rpr ξ η v z (fun x => c*f x) (fun i j p q => c*T i j p q) := fun i j p q => ((h i j p q).mul c).cg (by intro; ring) rfl
lemma s1 (h : Rpr ξ η v z f T) : Rpr ξ η v z (fun x => ξ x*f x) (fun i j p q => T (i+1) j p q) := fun i j p q => (h (i+1) j p q).cg (by intro; ring) rfl
lemma s2 (h : Rpr ξ η v z f T) : Rpr ξ η v z (fun x => η x*f x) (fun i j p q => T i (j+1) p q) := fun i j p q => (h i (j+1) p q).cg (by intro; ring) rfl
lemma s3 (h : Rpr ξ η v z f T) : Rpr ξ η v z (fun x => v x*f x) (fun i j p q => T i j (p+1) q) := fun i j p q => (h i j (p+1) q).cg (by intro; ring) rfl
lemma s4 (h : Rpr ξ η v z f T) : Rpr ξ η v z (fun x => z x*f x) (fun i j p q => T i j p (q+1)) := fun i j p q => (h i j p (q+1)).cg (by intro; ring) rfl
lemma sum {f : ℕ → Space → ℝ} {T : ℕ → ℕ → ℕ → ℕ → ℕ → ℝ} (h : ∀ k,Rpr ξ η v z (f k) (T k)) (n) : Rpr ξ η v z (fun x => ∑ k ∈ range n,f k x) (fun i j p q => ∑ k ∈ range n,T k i j p q) := by
 induction n with
 --> ⊢ Rpr ξ η v z (fun x => ∑ k ∈ range 0, f k x) fun i j p q => ∑ k ∈ range 0, T k i j p q
 | zero => simp [Rpr,HI]
 --> ih : Rpr ξ η v z (fun x => ∑ k ∈ range n, f k x) fun i j p q => ∑ k ∈ range n, T k i j p q
 --> ⊢ Rpr ξ η v z (fun x => ∑ k ∈ range (n + 1), f k x) fun i j p q => ∑ k ∈ range (n + 1), T k i j p q
 | succ n ih => simpa only [sum_range_succ] using ih.add (h n)
end Rpr
def nuc (a : ℕ) : Space := !₂[nx a,ny a,0]
lemma nsq (x : Space) : ‖x‖^2=x 0^2+x 1^2+x 2^2 := by simp [EuclideanSpace.norm_sq_eq,Fin.sum_univ_three]
def Pot (V f g : Space → ℝ) := ∫ x,V x*(f x*g x)
def Ov (f g : Space → ℝ) := ∫ x,f x*g x
def Kin := form₁ (fun _ => 0)
def Wa (a : ℕ) := Pot (fun x => 1/‖x-nuc a‖)
lemma fsplit {V f g} (hV : Weight V) (hf : Trial f) (hg : Trial g) : form₁ V f g=Kin f g+Pot V f g := by
 rw [Kin,form₁_eq hV hf hg,form₁_eq (by fun_prop) hf hg]; /-> ⊢ ∑ k, (∫ (x : Space), pd (unit k) f x * pd (unit k) g x) / 2 + ∫ (x : Space), V x * (f x * g x) = (∑ k, (∫ (x : Space), pd (unit k) f x * pd (unit k) g x) / 2 + ∫ (x : Space), 0 * (f x * g x)) + Pot V f g -/ simp [Pot]
lemma potc (c f g) : Pot (fun _ => c) f g=c*Ov f g := integral_const_mul ..
lemma fexp {V f g} (hV : Weight V) (hf : Trial f) (hg : Trial g) (s t : ℝ) : form₁ V (fun x => s*f x+t*g x) (fun x => s*f x+t*g x)=s^2*form₁ V f f+2*s*t*form₁ V f g+t^2*form₁ V g g := by
 have h : ∀ i ∈ (univ : Finset (Fin 2)),Trial (![f,g] i) := by simp [hf,hg]
 have := form₁_sum_sum hV univ univ ![s,t] ![s,t] h h
 simp at this; rw [this,form₁_comm (φ:=g) (ψ:=f)]; ring
end
end

-- Module NM
section

end

-- Module Ga
section
noncomputable section
open QM Numerics Finset Real
lemma bz_ok (x) : bz x=boys 0 x := by
 simp only [bz]; split_ifs with h
 swap; /-> h : ¬1e-12 < x  ⊢ boys 0 x = boys 0 x -/ rfl
 --> h : 1e-12 < x  ⊢ hp * erf √x / √x = boys 0 x
 have p : 0<x := lt_trans (by norm_num) h
 have := softCoulomb_eq_boys 1 √x
 --> this : softCoulomb 1 √x = 2 * 1 / √π * boys 0 (1 ^ 2 * √x ^ 2)
 rw [softCoulomb_eq_erf _ (by positivity)] at this
 --> this : erf (1 * √x) / √x = 2 * 1 / √π * boys 0 (1 ^ 2 * √x ^ 2)
 simp [sq_sqrt p.le] at this
 --> this : erf √x / √x = 2 / √π * boys 0 x
 rw [mul_div_assoc,this,hp]; push_cast; /-> ⊢ √π / 2 * (2 / √π * boys 0 x) = boys 0 x -/ field
def cen (i : ℕ) : Space := !₂[gx i,gy i,0]
def gg (i : ℕ) := gto (ga i) (cen i) 0
def gP (i j : ℕ) := ga i+ga j
def gT (i j : ℕ) := ga i*ga j/gP i j*((gx i-gx j)*(gx i-gx j)+(gy i-gy j)*(gy i-gy j))
def gK (i j : ℕ) := exp (-gT i j)*(π/gP i j)
def gX (a i j : ℕ) := xx a (gP i j) ((ga i*gx i+ga j*gx j)/gP i j) ((ga i*gy i+ga j*gy j)/gP i j)
lemma hc0 (p X) : hermiteCoulomb 0 p ![0,0,0] X=boys 0 (p*(X 0^2+X 1^2+X 2^2)) := by
 simp [hermiteCoulomb_eq_sum]; /-> ⊢ qm_gauss_coefficient 0 0 (X.ofLp 0) * (qm_gauss_coefficient 0 0 (X.ofLp 1) * (qm_gauss_coefficient 0 0 (X.ofLp 2) * …)) = boys 0 (p * (X.ofLp 0 ^ 2 + X.ofLp 1 ^ 2 + X.ofLp 2 ^ 2)) -/ simp [qm_gauss_coefficient]
lemma rone {p : ℝ} (h : 0<p) (P C : Space) : ∫ x,‖x-C‖*gto p P 0 x=π/p^2*((2*(p*‖P-C‖^2)+1)*boys 0 (p*‖P-C‖^2)+exp (-(p*‖P-C‖^2))) := by
 have I (l) : HI volume (fun x => 1/‖x-C‖*(gto p P 0 x*gto 0 C l x)) _ := ⟨by
  --> l : Fin 3 → ℕ  ⊢ Integrable (fun x => 1 / ‖x - C‖ * (gto p P 0 x * gto 0 C l x)) volume
  have : Trial (gto p P 0) := by fun_prop (disch := assumption)
  generalize gto p P 0=u at *
  --> u : Space → ℝ;  this : Trial u  ⊢ Integrable (fun x => 1 / ‖x - C‖ * (u x * gto 0 C l x)) volume
  simp only [gto,neg_zero,zero_mul,exp_zero,Fin.prod_univ_three]; fun_prop,gto_coulomb (by simpa)⟩
 --> I : ∀ (l : Fin 3 → ℕ), HI volume (fun x => 1 / ‖x - C‖ * (gto p P 0 x * gto 0 C l x)) (2 * π / (p + 0) * hermiteSum p P 0 0 C l fun t => hermiteCoulomb 0 (p + 0) t (productCentre p P 0 C - C))
 refine ((((I ![2,0,0]).add (I ![0,2,0])).add (I ![0,0,2])).cg (g:=fun x => ‖x-C‖*gto p P 0 x) ?_ ?_).2
 --> ⊢ ∀ (x : Space), 1 / ‖x - C‖ * (gto p P 0 x * gto 0 C ![2, 0, 0] x) + 1 / ‖x - C‖ * (gto p P 0 x * gto 0 C ![0, 2, 0] x) + 1 / ‖x - C‖ * (gto p P 0 x * gto 0 C ![0, 0, 2] x) = ‖x - C‖ * gto p P 0 x
 · intro x; have := nsq (x-C); generalize gto p P 0 x=u
   --> x : Space;  this : ‖x - C‖ ^ 2 = (x - C).ofLp 0 ^ 2 + (x - C).ofLp 1 ^ 2 + (x - C).ofLp 2 ^ 2;  u : ℝ
   --> ⊢ 1 / ‖x - C‖ * (u * gto 0 C ![2, 0, 0] x) + 1 / ‖x - C‖ * (u * gto 0 C ![0, 2, 0] x) + 1 / ‖x - C‖ * (u * gto 0 C ![0, 0, 2] x) = ‖x - C‖ * u
   simp [gto,Fin.prod_univ_three] at this ⊢
   --> this : ‖x - C‖ ^ 2 = (x.ofLp 0 - C.ofLp 0) ^ 2 + (x.ofLp 1 - C.ofLp 1) ^ 2 + (x.ofLp 2 - C.ofLp 2) ^ 2
   --> ⊢ ‖x - C‖⁻¹ * (u * (x.ofLp 0 - C.ofLp 0) ^ 2) + ‖x - C‖⁻¹ * (u * (x.ofLp 1 - C.ofLp 1) ^ 2) + ‖x - C‖⁻¹ * (u * (x.ofLp 2 - C.ofLp 2) ^ 2) = ‖x - C‖ * u
   rw [←mul_add,←mul_add,←mul_add,←mul_add,←this]
   --> ⊢ ‖x - C‖⁻¹ * (u * ‖x - C‖ ^ 2) = ‖x - C‖ * u
   by_cases z : ‖x-C‖=0
   --> z : ‖x - C‖ = 0
   · simp [z]
   --> z : ¬‖x - C‖ = 0
   · field
 --> ⊢ (((2 * π / (p + 0) * hermiteSum p P 0 0 C ![2, 0, 0] fun t => hermiteCoulomb 0 (p + 0) t (productCentre p P 0 C - C)) + 2 * π / (p + 0) * hermiteSum p P 0 0 C ![0, 2, 0] fun t => hermiteCoulomb 0 (p + 0) t (productCentre p P 0 C - C)) + 2 * π / (p + 0) * hermiteSum p P 0 0 C ![0, 0, 2] fun t => hermiteCoulomb 0 (p + 0) t (productCentre p P 0 C - C)) = …
 have e : productCentre p P 0 C=P := by ext k; /-> k : Fin 3  ⊢ (productCentre p P 0 C).ofLp k = P.ofLp k -/ simp [productCentre,h.ne']
 have A := boys_succ 0 (p*‖P-C‖^2)
 --> A : (2 * ↑0 + 1) * boys 0 (p * ‖P - C‖ ^ 2) = 2 * (p * ‖P - C‖ ^ 2) * boys (0 + 1) (p * ‖P - C‖ ^ 2) + rexp (-(p * ‖P - C‖ ^ 2))
 have B := boys_succ 1 (p*‖P-C‖^2)
 --> B : (2 * ↑1 + 1) * boys 1 (p * ‖P - C‖ ^ 2) = 2 * (p * ‖P - C‖ ^ 2) * boys (1 + 1) (p * ‖P - C‖ ^ 2) + rexp (-(p * ‖P - C‖ ^ 2))
 have N := nsq (P-C)
 --> N : ‖P - C‖ ^ 2 = (P - C).ofLp 0 ^ 2 + (P - C).ofLp 1 ^ 2 + (P - C).ofLp 2 ^ 2
 simp only [e,hermiteCoulomb_eq_sum,←nsq]
 generalize boys=bo at *
 --> bo : ℕ → ℝ → ℝ
 --> A : (2 * ↑0 + 1) * bo 0 (p * ‖P - C‖ ^ 2) = 2 * (p * ‖P - C‖ ^ 2) * bo (0 + 1) (p * ‖P - C‖ ^ 2) + rexp (-(p * ‖P - C‖ ^ 2))
 --> B : (2 * ↑1 + 1) * bo 1 (p * ‖P - C‖ ^ 2) = 2 * (p * ‖P - C‖ ^ 2) * bo (1 + 1) (p * ‖P - C‖ ^ 2) + rexp (-(p * ‖P - C‖ ^ 2))
 --> ⊢ (long)
 simp [hermiteSum,sum_range_succ] at A B N ⊢
 --> N : ‖P - C‖ ^ 2 = (P.ofLp 0 - C.ofLp 0) ^ 2 + (P.ofLp 1 - C.ofLp 1) ^ 2 + (P.ofLp 2 - C.ofLp 2) ^ 2
 --> A : bo 0 (p * ‖P - C‖ ^ 2) = 2 * (p * ‖P - C‖ ^ 2) * bo 1 (p * ‖P - C‖ ^ 2) + rexp (-(p * ‖P - C‖ ^ 2))
 --> B : (2 + 1) * bo 1 (p * ‖P - C‖ ^ 2) = 2 * (p * ‖P - C‖ ^ 2) * bo 2 (p * ‖P - C‖ ^ 2) + rexp (-(p * ‖P - C‖ ^ 2))
 --> ⊢ (long)
 simp [qm_product,qm_expansion,qm_gauss_coefficient]
 generalize bo 0 _=b0 at *
 --> b0 : ℝ;  A : b0 = 2 * (p * ‖P - C‖ ^ 2) * bo 1 (p * ‖P - C‖ ^ 2) + rexp (-(p * ‖P - C‖ ^ 2))
 --> ⊢ (long)
 generalize bo 1 _=b1 at *
 --> b1 : ℝ;  B : (2 + 1) * b1 = 2 * (p * ‖P - C‖ ^ 2) * bo 2 (p * ‖P - C‖ ^ 2) + rexp (-(p * ‖P - C‖ ^ 2))
 --> A : b0 = 2 * (p * ‖P - C‖ ^ 2) * b1 + rexp (-(p * ‖P - C‖ ^ 2))  ⊢ (long)
 generalize bo 2 _=b2 at *
 --> b2 : ℝ;  B : (2 + 1) * b1 = 2 * (p * ‖P - C‖ ^ 2) * b2 + rexp (-(p * ‖P - C‖ ^ 2))  ⊢ (long)
 have := h.ne'
 --> this : p ≠ 0  ⊢ (long)
 clear I e
 generalize exp _=ee at *
 --> ee : ℝ;  A : b0 = 2 * (p * ‖P - C‖ ^ 2) * b1 + ee;  B : (2 + 1) * b1 = 2 * (p * ‖P - C‖ ^ 2) * b2 + ee
 --> ⊢ (long)
 rw [N] at A B ⊢
 --> A : b0 = 2 * (p * ((P.ofLp 0 - C.ofLp 0) ^ 2 + (P.ofLp 1 - C.ofLp 1) ^ 2 + (P.ofLp 2 - C.ofLp 2) ^ 2)) * b1 + ee
 --> B : (2 + 1) * b1 = 2 * (p * ((P.ofLp 0 - C.ofLp 0) ^ 2 + (P.ofLp 1 - C.ofLp 1) ^ 2 + (P.ofLp 2 - C.ofLp 2) ^ 2)) * b2 + ee
 --> ⊢ (long)
 linear_combination (norm := (field_simp; ring)) (2*π/p^2)*A-(π/p^2)*B
section
variable {i j : ℕ} (hi : 0<ga i) (hj : 0<ga j)
lemma gexp : exp (-gT i j)=exp (-(ga i*ga j/(ga i+ga j)*(gx i-gx j)^2))*exp (-(ga i*ga j/(ga i+ga j)*(gy i-gy j)^2)) := by
 rw [←exp_add,gT,gP]; congr 1; /-> ⊢ -(ga i * ga j / (ga i + ga j) * ((gx i - gx j) * (gx i - gx j) + (gy i - gy j) * (gy i - gy j))) = -… + -… -/ ring
lemma gX_eq (a) : (ga i+ga j)*‖productCentre (ga i) (cen i) (ga j) (cen j)-nuc a‖^2=gX a i j := by
 rw [nsq]; /-> ⊢ (ga i + ga j) * ((… - nuc a).ofLp 0 ^ 2 + (productCentre (ga i) (cen i) (ga j) (cen j) - nuc a).ofLp 1 ^ 2 + (productCentre (ga i) (cen i) (ga j) (cen j) - nuc a).ofLp 2 ^ 2) = gX a i j -/ simp [productCentre,cen,nuc,gX,xx,gP,sq]
include hi hj
lemma gO : Ov (gg i) (gg j)=gK i j*√(π/gP i j) := by
 have p := add_pos hi hj
 --> p : 0 < ga i + ga j
 have s := sq_sqrt (div_pos pi_pos p).le
 --> s : √(π / (ga i + ga j)) ^ 2 = π / (ga i + ga j)
 rw [Ov,gg,gg,gto_overlap p,gK,gexp,gP]; simp only [qm_overlap]
 --> ⊢ ∏ k, qm_product (ga i) ((cen i).ofLp k) (0 k) (ga j) ((cen j).ofLp k) (0 k) 0 * √(π / (ga i + ga j)) = rexp (-(ga i * ga j / (ga i + ga j) * (gx i - gx j) ^ 2)) * rexp (-(ga i * ga j / (ga i + ga j) * (gy i - gy j) ^ 2)) * (π / (ga i + ga j)) * √(π / (ga i + ga j))
 generalize √(π/(ga i+ga j))=r at *
 --> r : ℝ;  s : r ^ 2 = π / (ga i + ga j)  ⊢ ∏ k, … * r = … * r
 rw [←s]; simp [Fin.prod_univ_three,qm_product,qm_expansion,cen,-mul_eq_mul_right_iff,-mul_eq_mul_left_iff]; /-> ⊢ … * r * (… * r) * r = rexp (-(ga i * ga j / (ga i + ga j) * (gx i - gx j) ^ 2)) * rexp (-(ga i * ga j / (ga i + ga j) * (gy i - gy j) ^ 2)) * r ^ 2 * r -/ ring
lemma gKin : Kin (gg i) (gg j)=gK i j*√(π/gP i j)*(ga i*ga j/gP i j*(3-2*gT i j)) := by
 have p := add_pos hi hj
 --> p : 0 < ga i + ga j
 have s := sq_sqrt (div_pos pi_pos p).le
 --> s : √(π / (ga i + ga j)) ^ 2 = π / (ga i + ga j)
 rw [Kin,gg,gg,form₁_eq (by fun_prop) (by fun_prop (disch := assumption)) (by fun_prop (disch := assumption)),gK,gexp]
 --> ⊢ ∑ k, (∫ (x : Space), pd (unit k) (gto (ga i) (cen i) 0) x * pd (unit k) (gto (ga j) (cen j) 0) x) / 2 + ∫ (x : Space), 0 * (gto (ga i) (cen i) 0 x * gto (ga j) (cen j) 0 x) = rexp (-(ga i * ga j / (ga i + ga j) * (gx i - gx j) ^ 2)) * rexp (-(ga i * ga j / (ga i + ga j) * (gy i - gy j) ^ 2)) * (π / gP i j) * √(π / gP i j) * …
 simp only [gto_slopes p,qm_slopes,qm_overlap,gT,gP]
 generalize √(π/(ga i+ga j))=r at *
 --> r : ℝ;  s : r ^ 2 = π / (ga i + ga j)  ⊢ (long)
 rw [←s]; simp only [Fin.prod_univ_three,Fin.sum_univ_three]; simp [qm_product,qm_expansion,cen]; field
lemma gW (a) : Wa a (gg i) (gg j)=2*gK i j*bz (gX a i j) := by
 rw [Wa,Pot,gg,gg,gto_coulomb (add_pos hi hj),gK,gexp,bz_ok]
 --> ⊢ (2 * π / (ga i + ga j) * hermiteSum (ga i) (cen i) 0 (ga j) (cen j) 0 fun t => hermiteCoulomb 0 (ga i + ga j) t (productCentre (ga i) (cen i) (ga j) (cen j) - nuc a)) = 2 * (rexp (-(ga i * ga j / (ga i + ga j) * (gx i - gx j) ^ 2)) * rexp (-(ga i * ga j / (ga i + ga j) * (gy i - gy j) ^ 2)) * (π / gP i j)) * boys 0 (gX a i j)
 simp only [hermiteSum,Pi.zero_apply,zero_add,sum_range_one,hc0,←nsq,gX_eq]
 --> ⊢ 2 * π / (ga i + ga j) * (qm_product (ga i) ((cen i).ofLp 0) 0 (ga j) ((cen j).ofLp 0) 0 0 * (qm_product (ga i) ((cen i).ofLp 1) 0 (ga j) ((cen j).ofLp 1) 0 0 * (qm_product (ga i) ((cen i).ofLp 2) 0 (ga j) ((cen j).ofLp 2) 0 0 * boys 0 (gX a i j)))) = …
 simp [qm_product,qm_expansion,cen,gP]; /-> ⊢ 2 * π / (ga i + ga j) * (… * (… * boys 0 (gX a i j))) = 2 * (rexp (-(ga i * ga j / (ga i + ga j) * (gx i - gx j) ^ 2)) * rexp (-(ga i * ga j / (ga i + ga j) * (gy i - gy j) ^ 2)) * (π / (ga i + ga j))) * boys 0 (gX a i j) -/ ring
lemma gR (a) : Pot (fun x => ‖x-nuc a‖) (gg i) (gg j)=gK i j/gP i j*((2*gX a i j+1)*bz (gX a i j)+exp (-gX a i j)) := by
 have p := add_pos hi hj
 --> p : 0 < ga i + ga j
 have e (x) : gg i x*gg j x=gto (ga i+ga j) (productCentre (ga i) (cen i) (ga j) (cen j)) 0 x*exp (-gT i j) := by
  simp only [gg,gto,nsq]; simp [←exp_add,productCentre,cen,gT,gP]; /-> ⊢ -(ga i * ((x.ofLp 0 - gx i) ^ 2 + (x.ofLp 1 - gy i) ^ 2 + x.ofLp 2 ^ 2)) + -(ga j * ((x.ofLp 0 - gx j) ^ 2 + (x.ofLp 1 - gy j) ^ 2 + x.ofLp 2 ^ 2)) = (-ga j + -ga i) * ((x.ofLp 0 - (ga i * gx i + ga j * gx j) / (ga i + ga j)) ^ 2 + (x.ofLp 1 - (ga i * gy i + ga j * gy j) / (ga i + ga j)) ^ 2 + x.ofLp 2 ^ 2) + -(ga i * ga j / (ga i + ga j) * ((gx i - gx j) * (gx i - gx j) + (gy i - gy j) * (gy i - gy j))) -/ field
 simp only [Pot,e]; simp only [←mul_assoc,integral_mul_const]
 --> ⊢ (∫ (a_1 : Space), ‖a_1 - nuc a‖ * gto (ga i + ga j) (productCentre (ga i) (cen i) (ga j) (cen j)) 0 a_1) * rexp (-gT i j) = …
 rw [rone p,gX_eq,bz_ok,gK,gP]; /-> ⊢ π / (ga i + ga j) ^ 2 * ((2 * gX a i j + 1) * boys 0 (gX a i j) + rexp (-gX a i j)) * rexp (-gT i j) = rexp (-gT i j) * (π / (ga i + ga j)) / (ga i + ga j) * ((2 * gX a i j + 1) * boys 0 (gX a i j) + rexp (-gX a i j)) -/ field
lemma gC : (∫ x,∫ y,gg i x*gg j y/‖x-y‖)=4*π*(π/2*√(π/gP i j)/(ga i*ga j)*bz (gT i j)) := by
 have A := gto_repulsion (a:=ga i) (b:=0) (c:=ga j) (d:=0) (A:=cen i) (B:=0) (C:=cen j) (D:=0) (l:=0) (m:=0) (n:=0) (o:=0) (by simpa) (by simpa)
 have e (x) : gto 0 0 0 x=1 := by simp [gto]
 simp only [e,mul_one] at A
 --> A : ∫ (x : Space) (y : Space), gto (ga i) (cen i) 0 x * gto (ga j) (cen j) 0 y / ‖x - y‖ = 2 * π ^ 2 * √(π / (ga i + 0 + (ga j + 0))) / ((ga i + 0) * (ga j + 0)) * hermiteSum (ga i) (cen i) 0 0 0 0 fun t => hermiteSum (ga j) (cen j) 0 0 0 0 fun s => (-1) ^ (s 0 + s 1 + s 2) * hermiteCoulomb 0 ((ga i + 0) * (ga j + 0) / (ga i + 0 + (ga j + 0))) (t + s) (productCentre (ga i) (cen i) 0 0 - productCentre (ga j) (cen j) 0 0)
 rw [gg,gg,A,bz_ok]
 --> ⊢ (2 * π ^ 2 * √(π / (ga i + 0 + (ga j + 0))) / ((ga i + 0) * (ga j + 0)) * hermiteSum (ga i) (cen i) 0 0 0 0 fun t => hermiteSum (ga j) (cen j) 0 0 0 0 fun s => (-1) ^ (s 0 + s 1 + s 2) * hermiteCoulomb 0 ((ga i + 0) * (ga j + 0) / (ga i + 0 + (ga j + 0))) (t + s) (productCentre (ga i) (cen i) 0 0 - productCentre (ga j) (cen j) 0 0)) = 4 * π * (… * boys 0 (gT i j))
 simp [hermiteSum,hc0,qm_product,qm_expansion,productCentre,cen,hi.ne',hj.ne',gT,gP,sq]; /-> ⊢ 2 * (π * π) * √(π / (ga i + ga j)) / (ga i * ga j) * boys 0 (ga i * ga j / (ga i + ga j) * ((gx i - gx j) * (gx i - gx j) + (gy i - gy j) * (gy i - gy j))) = 4 * π * (π / 2 * √(π / (ga i + ga j)) / (ga i * ga j) * boys 0 (ga i * ga j / (ga i + ga j) * ((gx i - gx j) * (gx i - gx j) + (gy i - gy j) * (gy i - gy j)))) -/ ring
end
end
end

-- Module Newt
section
noncomputable section
open QM Numerics Finset Real
lemma newt0 {f : Space → ℝ} (hf : Test f) : ∫ x,lap f x/‖x‖= -(4*π)*f 0 := …  -- left out, as it's proved elsewhere
lemma newt {f : Space → ℝ} (hf : Test f) (c : Space) : ∫ x,lap f x/‖c-x‖= -(4*π)*f c := by
 have T : Test (fun x => f (x- -c)) := ⟨hf.smooth.comp (by fun_prop),hf.compact.comp_homeomorph (Homeomorph.subRight (-c))⟩
 have A := newt0 T
 have this (v : Space) : pd v (fun x => f (x- -c))=fun x => pd v f (x- -c) := funext fun _ => pd_translate _
 simp only [lap,this,pd_translate] at A
 rw [←integral_add_right_eq_self _ c]; simpa [lap] using A
def Cou (f g : Space → ℝ) := ∫ x,∫ y,f x*g y/‖x-y‖
lemma cou_le {u f} (hu : Trial u) (hf : Trial f) : 2*Ov u f≤Cou u u/(4*π)+2*Kin f f := by
 have A (f) (hf : Test f) : 2*Ov u f≤Cou u u/(4*π)+2*Kin f f := by
  have l : Test (lap f) := by unfold lap; /-> ⊢ Test fun x => ∑ k, pd (unit k) (pd (unit k) f) x -/ fun_prop
  have G : Kin f f=∫ x,(-1/2*lap f x)*f x := green₁ [] (by fun_prop) hf.trial hf.trial (by fun_prop) (fun x _ => (contDiff_infty.1 hf.smooth 2).contDiffAt) (by intros; /-> x✝ : Space;  a✝ : x✝ ∉ []  ⊢ -lap f x✝ / 2 + 0 * f x✝ = -1 / 2 * lap f x✝ -/ ring)
  have P := coulomb_tangent_le (g:=fun x => -lap f x) hu.rapid (by fun_prop)
  --> P : (2 * ∫ (x : Space) (y : Space), u x * -lap f y / ‖x - y‖) - ∫ (x : Space) (y : Space), -lap f x * -lap f y / ‖x - y‖ ≤ ∫ (x : Space) (y : Space), u x * u y / ‖x - y‖
  have e (k : ℝ) (x : Space) : ∫ y,k*(-lap f y)/‖x-y‖=4*π*(k*f x) := by
   simp only [mul_div_assoc,neg_div,integral_neg,integral_const_mul,newt hf]; /-> ⊢ k * -(-(4 * π) * f x) = 4 * π * (k * f x) -/ ring
  simp only [e] at P
  --> P : (2 * ∫ (x : Space), 4 * π * (u x * f x)) - ∫ (x : Space), 4 * π * (-lap f x * f x) ≤ …
  simp only [integral_const_mul,neg_mul,integral_neg] at P
  --> P : 2 * (4 * π * ∫ (a : Space), u a * f a) - 4 * π * -∫ (a : Space), lap f a * f a ≤ …
  simp only [mul_assoc,integral_const_mul] at G
  --> G : Kin f f = -1 / 2 * ∫ (a : Space), lap f a * f a
  rw [←sub_le_iff_le_add,le_div_iff₀ (by positivity),G,Ov,Cou]; /-> ⊢ ((2 * ∫ (x : Space), u x * f x) - 2 * (-1 / 2 * ∫ (a : Space), lap f a * f a)) * (4 * π) ≤ ∫ (x : Space) (y : Space), u x * u y / ‖x - y‖ -/ linarith
 obtain ⟨F,h⟩ := hf.exists_approximates
 --> F : ℕ → Space → ℝ;  h : Approximates F f
 exact le_of_tendsto_of_tendsto' ((h.value.integral_mul (V:=u) (by fun_prop)).const_mul 2) (((h.tendsto_form₁ h (v:=fun _ => 0) (by fun_prop)).const_mul 2).const_add _) fun n => A _ (h.test n)
end
end

-- Module Ab
section
noncomputable section
open QM Numerics Finset Real
def VV (E : ℝ) (x : Space) := -E-∑ a ∈ range 5,1/‖x-nuc a‖
lemma VVw (E) : Weight (VV E) := by unfold VV; /-> ⊢ Weight fun x => -E - ∑ a ∈ range 5, 1 / ‖x - nuc a‖ -/ fun_prop
def QQ (E : ℝ) (f g) := Kin f g-E*Ov f g-∑ a ∈ range 5,Wa a f g
lemma QQ_eq (E) {f g} (hf : Trial f) (hg : Trial g) : form₁ (VV E) f g=QQ E f g := by
 rw [fsplit (VVw E) hf hg]; simp only [Pot,VV,sub_mul,sum_mul,QQ,Wa,Ov]
 --> ⊢ Kin f g + ∫ (x : Space), -E * (f x * g x) - ∑ i ∈ range 5, 1 / ‖x - nuc i‖ * (f x * g x) = (Kin f g - E * ∫ (x : Space), f x * g x) - ∑ a ∈ range 5, ∫ (x : Space), 1 / ‖x - nuc a‖ * (f x * g x)
 rw [integral_sub (by fun_prop) (by fun_prop),integral_finsetSum _ (by intros; fun_prop),integral_const_mul]; /-> ⊢ Kin f g + ((-E * ∫ (a : Space), f a * g a) - ∑ i ∈ range 5, ∫ (a : Space), 1 / ‖a - nuc i‖ * (f a * g a)) = … -/ ring
def Ra (a : ℕ) := Pot (fun x => ‖x-nuc a‖)
def cost (p u : Space → ℝ) (χ : ℕ → Space → ℝ) := 1.5*(∑ a ∈ range 5,(Wa a p p-2*Ov (χ a) p+Ra a (χ a) (χ a)))+6*(Kin p p/2+Ov u p+Cou u u/(4*π))
lemma fit (a) {p c g} (hp : Trial p) (hc : Trial c) (hg : Trial g) (s : ℝ) : 2*s*(Wa a p g-Ov c g)≤(Wa a p p-2*Ov c p+Ra a c c)+s^2*Wa a g g := by
 have W {f g} (hf : Trial f) (hg : Trial g) : HI volume (fun x => 1/‖x-nuc a‖*(f x*g x)) (Wa a f g) := ⟨by fun_prop,rfl⟩
 have O {g} (hg : Trial g) : HI volume (fun x => c x*g x) (Ov c g) := ⟨by fun_prop,rfl⟩
 have R : HI volume (fun x => ‖x-nuc a‖*(c x*c x)) (Ra a c c) := ⟨by fun_prop,rfl⟩
 rw [←sub_nonneg,←(((((W hp hp).sub ((O hp).mul 2)).add R).add ((W hg hg).mul (s^2))).sub (((W hp hg).sub (O hg)).mul (2*s))).2]
 --> ⊢ 0 ≤ ∫ (x : Space), (fun x => 1 / ‖x - nuc a‖ * (p x * p x) - 2 * (c x * p x) + ‖x - nuc a‖ * (c x * c x) + s ^ 2 * (1 / ‖x - nuc a‖ * (g x * g x)) - 2 * s * (1 / ‖x - nuc a‖ * (p x * g x) - c x * g x)) x
 refine integral_nonneg_of_ae ((volume.ae_ne (nuc a)).mono fun x h => ?_)
 --> x : Space;  h : x ≠ nuc a
 --> ⊢ 0 x ≤ (fun x => 1 / ‖x - nuc a‖ * (p x * p x) - 2 * (c x * p x) + ‖x - nuc a‖ * (c x * c x) + s ^ 2 * (1 / ‖x - nuc a‖ * (g x * g x)) - 2 * s * (1 / ‖x - nuc a‖ * (p x * g x) - c x * g x)) x
 have := norm_sub_pos_iff.2 h
 --> this : 0 < ‖x - nuc a‖
 exact (show 0≤(p x-‖x-nuc a‖*c x-s*g x)^2/‖x-nuc a‖ by positivity).trans_eq (by field)
lemma lowerB {p u z} {χ : ℕ → Space → ℝ} {L U γ : ℝ} (hp : Trial p) (hu : Trial u) (hc : ∀ a,Trial (χ a)) (hz : Trial z) (h0 : 0<γ) (hL : L≤ -2.42) (hU : U≤ -2.42)
 (eu : ∀ x,u x= -L*p x-∑ a ∈ range 5,χ a x)
 (G : ∀ f,Trial f → form₁ (fun _ => 2.42) z f=0 → ∑ a ∈ range 5,Wa a f f ≤ (1-γ)*(Kin f f+2.42*Ov f f))
 (hi : QQ U p p<0) (lo : 0≤γ*QQ L p p-cost p u χ) {f} (hf : Trial f) : 0≤QQ L f f := by
 have K (f) : 0≤Kin f f := integral_nonneg fun x => by simp only [←sq]; /-> hf : Trial f✝;  x : Space  ⊢ 0 x ≤ ∑ x_1, pd (unit x_1) f x ^ 2 / 2 + 0 * f x ^ 2 -/ positivity
 have O (f) : 0≤Ov f f := integral_nonneg fun x => mul_self_nonneg _
 have GG (g) (hg : Trial g) (o) (E) (h : E≤ -2.42) := show γ*(Kin g g+2.42*Ov g g)≤QQ E g g by
  have := G g hg o; unfold QQ; /-> o : form₁ (fun x => 2.42) z g = 0;  this : ∑ a ∈ range 5, Wa a g g ≤ (1 - γ) * (Kin g g + 2.42 * Ov g g)  ⊢ γ * (Kin g g + 2.42 * Ov g g) ≤ Kin g g - E * Ov g g - ∑ a ∈ range 5, Wa a g g -/ nlinarith [O g]
 --> GG : ∀ (g : Space → ℝ), Trial g → form₁ (fun x => 2.42) z g = 0 → ∀ E ≤ -2.42, γ * (Kin g g + 2.42 * Ov g g) ≤ QQ E g g
 have BP (g) : 0≤γ*(Kin g g+2.42*Ov g g) := by have := K g; have := O g; /-> this✝ : 0 ≤ Kin g g;  this : 0 ≤ Ov g g -/ positivity
 have n : form₁ (fun _ => 2.42) z p≠0 := fun h => by linarith [GG p hp h U hU,BP p]
 --> n : form₁ (fun x => 2.42) z p ≠ 0
 obtain ⟨t,g,hg,o,rfl⟩ : ∃ (t : ℝ) (g : Space → ℝ),Trial g ∧ form₁ (fun _ => 2.42) z g=0 ∧ f=fun x => t*p x+1*g x := by
  let t := form₁ (fun _ => 2.42) z f/form₁ (fun _ => 2.42) z p
  refine ⟨t,fun x => f x+ -t*p x,by fun_prop,?_,by ext; /-> x✝ : Space  ⊢ f x✝ = t * p x✝ + 1 * (fun x => f x + -t * p x) x✝ -/ ring⟩
  --> ⊢ (form₁ (fun x => 2.42) z fun x => f x + -t * p x) = 0
  rw [form₁_comm,form₁_add (by fun_prop) hf (by fun_prop) hz,form₁_const_mul,form₁_comm (φ:=f),form₁_comm (φ:=p),neg_mul,div_mul_cancel₀ _ n]; /-> ⊢ form₁ (fun x => 2.42) z f + -form₁ (fun x => 2.42) z f = 0 -/ ring
 --> t : ℝ;  g : Space → ℝ;  hg : Trial g;  o : form₁ (fun x => 2.42) z g = 0
 --> hf : Trial fun x => t * p x + 1 * g x
 --> ⊢ 0 ≤ QQ L (fun x => t * p x + 1 * g x) fun x => t * p x + 1 * g x
 rw [←QQ_eq L hf hf,fexp (VVw L) hp hg,QQ_eq L hp hp,QQ_eq L hp hg,QQ_eq L hg hg]
 --> ⊢ 0 ≤ t ^ 2 * QQ L p p + 2 * t * 1 * QQ L p g + 1 ^ 2 * QQ L g g
 have g1 := GG g hg o L hL
 --> g1 : γ * (Kin g g + 2.42 * Ov g g) ≤ QQ L g g
 by_cases t0 : t=0
 --> t0 : t = 0
 · subst t0; /-> hf : Trial fun x => 0 * p x + 1 * g x  ⊢ 0 ≤ 0 ^ 2 * QQ L p p + 2 * 0 * 1 * QQ L p g + 1 ^ 2 * QQ L g g -/ linarith [BP g]
 --> t0 : ¬t = 0
 have e : Ov u g= -L*Ov p g-∑ a ∈ range 5,Ov (χ a) g := by
  simp only [Ov,eu,sub_mul,sum_mul,mul_assoc]
  --> ⊢ ∫ (x : Space), -L * (p x * g x) - ∑ i ∈ range 5, χ i x * g x = (-L * ∫ (x : Space), p x * g x) - ∑ a ∈ range 5, ∫ (x : Space), χ a x * g x
  rw [integral_sub (by fun_prop) (by fun_prop),integral_finsetSum _ (by intros; fun_prop),integral_const_mul]
 have M (s : ℝ) : 0≤cost p u χ+2*s*QQ L p g+s^2*(Kin g g+2.42*Ov g g) := by
  have A := sum_le_sum (s:=range 5) fun a _ => fit a hp (hc a) hg (2*s/3)
  --> A : ∑ i ∈ range 5, 2 * (2 * s / 3) * (Wa i p g - Ov (χ i) g) ≤ ∑ i ∈ range 5, (Wa i p p - 2 * Ov (χ i) p + Ra i (χ i) (χ i) + (2 * s / 3) ^ 2 * Wa i g g)
  rw [sum_add_distrib,←mul_sum,←mul_sum,sum_sub_distrib] at A
  --> A : 2 * (2 * s / 3) * (∑ x ∈ range 5, Wa x p g - ∑ x ∈ range 5, Ov (χ x) g) ≤ ∑ x ∈ range 5, (Wa x p p - 2 * Ov (χ x) p + Ra x (χ x) (χ x)) + (2 * s / 3) ^ 2 * ∑ i ∈ range 5, Wa i g g
  have B := cou_le (f:=fun x => (-1/2)*p x+(-s/6)*g x) hu (by fun_prop)
  --> B : (2 * Ov u fun x => -1 / 2 * p x + -s / 6 * g x) ≤ Cou u u / (4 * π) + 2 * Kin (fun x => -1 / 2 * p x + -s / 6 * g x) fun x => -1 / 2 * p x + -s / 6 * g x
  have C (a b : ℝ) : Ov u (fun x => a*p x+b*g x)=a*Ov u p+b*Ov u g := by
   simp only [Ov,mul_add,mul_left_comm (u _)]; /-> ⊢ ∫ (x : Space), a * (u x * p x) + b * (u x * g x) = (a * ∫ (x : Space), u x * p x) + b * ∫ (x : Space), u x * g x -/ rw [integral_add (by fun_prop) (by fun_prop),integral_const_mul,integral_const_mul]
  rw [C,Kin,fexp (by fun_prop) hp hg,←Kin,e] at B
  --> B : 2 * (-1 / 2 * Ov u p + -s / 6 * (-L * Ov p g - ∑ a ∈ range 5, Ov (χ a) g)) ≤ Cou u u / (4 * π) + 2 * ((-1 / 2) ^ 2 * Kin p p + 2 * (-1 / 2) * (-s / 6) * Kin p g + (-s / 6) ^ 2 * Kin g g)
  have D : ∑ a ∈ range 5,Wa a g g≤Kin g g+2.42*Ov g g := by linarith [G g hg o,BP g]
  unfold cost QQ
  --> ⊢ 0 ≤ 1.5 * ∑ a ∈ range 5, (Wa a p p - 2 * Ov (χ a) p + Ra a (χ a) (χ a)) + 6 * (Kin p p / 2 + Ov u p + Cou u u / (4 * π)) + 2 * s * (Kin p g - L * Ov p g - ∑ a ∈ range 5, Wa a p g) + s ^ 2 * (Kin g g + 2.42 * Ov g g)
  linarith [mul_le_mul_of_nonneg_left D (sq_nonneg s),mul_nonneg (sq_nonneg s) (O g)]
 have N : 0≤t^2*cost p u χ+2*γ*t*QQ L p g+γ^2*(Kin g g+2.42*Ov g g) := (mul_nonneg (sq_nonneg t) (M (γ/t))).trans_eq (by field)
 apply le_of_mul_le_mul_left _ h0
 --> ⊢ γ * 0 ≤ γ * (t ^ 2 * QQ L p p + 2 * t * 1 * QQ L p g + 1 ^ 2 * QQ L g g)
 linarith [mul_nonneg (sq_nonneg t) lo,mul_le_mul_of_nonneg_left g1 h0.le]
lemma int1 (f : Space → ℝ) : ∫ x : Config 1,f (x 0)=∫ x,f x := (volume_preserving_funUnique (Fin 1) Space).integral_comp' f
lemma tr1 {f : Space → ℝ} (hf : Trial f) : Trial (fun x : Config 1 => f (x 0)) := by
 simpa using Trial.prod (u:=fun _ : Fin 1 => f) fun _ => hf
lemma en1 {f} (hf : Trial f) (d : Differentiable ℝ f) (E) : (molecule 1 1 nuclei).energy (fun x => f (x 0))-E*(∫ x : Config 1,f (x 0)^2)=QQ (E-nuclearRepulsion nuclei) f f := by
 have : (molecule 1 1 nuclei).energy (fun x => f (x 0))=form₁ (VV (-nuclearRepulsion nuclei)) f f := by
  rw [←form_self,form,form₁,←int1]; congr 1; ext x
  --> x : Config 1
  --> ⊢ ∑ i, ∑ k, pd (unitOf i k) (fun x => f (x 0)) x * pd (unitOf i k) (fun x => f (x 0)) x / (2 * (molecule 1 1 nuclei).mass i) + (molecule 1 1 nuclei).potential x * (f (x 0) * f (x 0)) = ∑ k, pd (unit k) f (x 0) * pd (unit k) f (x 0) / 2 + VV (-nuclearRepulsion nuclei) (x 0) * (f (x 0) * f (x 0))
  have : coulomb nuclei x= -∑ a ∈ range 5,1/‖x 0-nuc a‖ := by
   simp [coulomb,nuclei,sum_range_succ,nuc,nx,ny,add_assoc,show Finset.Iio (0:Fin 1)=∅ by decide]
  simp only [Fin.sum_univ_one,pd_particle _ _ _ (d _),molecule,this,VV,if_true,mul_one]; /-> ⊢ ∑ x_1, pd (unit x_1) f (x 0) * pd (unit x_1) f (x 0) / 2 + (-∑ a ∈ range 5, 1 / ‖x 0 - nuc a‖ + nuclearRepulsion nuclei) * (f (x 0) * f (x 0)) = ∑ x_1, pd (unit x_1) f (x 0) * pd (unit x_1) f (x 0) / 2 + (- -nuclearRepulsion nuclei - ∑ a ∈ range 5, 1 / ‖x 0 - nuc a‖) * (f (x 0) * f (x 0)) -/ ring
 rw [this,QQ_eq _ hf hf,int1 (fun x => f x^2)]; simp only [QQ,Ov,sq]; /-> ⊢ (Kin f f - -nuclearRepulsion nuclei * ∫ (x : Space), f x * f x) - ∑ a ∈ range 5, Wa a f f - E * ∫ (x : Space), f x * f x = (Kin f f - (E - nuclearRepulsion nuclei) * ∫ (x : Space), f x * f x) - ∑ a ∈ range 5, Wa a f f -/ ring
lemma finU {f E} (hf : Trial f) (d : Differentiable ℝ f) (h : QQ (E-nuclearRepulsion nuclei) f f<0) : ¬Claim E :=
 not_le.2 ((regular_molecule 1 1 nuclei).groundEnergy_lt ((smoothable_pauli 1).admits (tr1 hf) (fun i j h => (h (Subsingleton.elim _ _)).elim)) (by linarith [en1 hf d E]))
lemma finL {E} (h : ∀ f,Trial f → 0≤QQ (E-nuclearRepulsion nuclei) f f) : Claim E := by
 refine (regular_molecule 1 1 nuclei).le_groundEnergy_iff.2 fun p hp _ => ?_
 --> p : (Fin 1 → Space) → ℝ;  hp : Test p;  x✝ : (molecule 1 1 nuclei).Allowed p
 --> ⊢ E * ∫ (x : Fin 1 → Space), p x ^ 2 ≤ (molecule 1 1 nuclei).energy p
 obtain ⟨f,hf,rfl⟩ : ∃ f : Space → ℝ,Test f ∧ p=fun x => f (x 0) :=
  ⟨fun y => p (fun _ => y),⟨hp.smooth.comp (by fun_prop),hp.compact.comp_homeomorph (Homeomorph.funUnique (Fin 1) Space).symm⟩,funext fun x => congrArg p (funext fun i => congrArg x (Subsingleton.elim _ _))⟩
 --> ⊢ E * ∫ (x : Fin 1 → Space), (fun x => f (x 0)) x ^ 2 ≤ (molecule 1 1 nuclei).energy fun x => f (x 0)
 linarith [en1 hf.trial (hf.smooth.differentiable (by simp)) E,h f hf.trial]
end
end

-- Module Mom
section
noncomputable section
open QM Numerics Finset Real
lemma hiI {f : ℝ → ℝ} {a b r} (h : a≤b) (c : Continuous f) (e : ∫ x in a..b,f x=r) : HI (volume.restrict (Set.Ioo a b)) f r :=
 ⟨c.integrableOn_Icc.mono_set Set.Ioo_subset_Icc_self,by rwa [←integral_Ioc_eq_integral_Ioo,←intervalIntegral.integral_of_le h]⟩
lemma an_ok (q p) : HI (volume.restrict (Set.Ioo (-π) π)) (fun x => cos x^p*sin x^q) (an q p) := by
 have h : -π≤π := by linarith [pi_pos]
 induction q using Nat.twoStepInduction generalizing p with
 | zero =>
  --> ⊢ HI (volume.restrict (Set.Ioo (-π) π)) (fun x => cos x ^ p * sin x ^ 0) (an 0 p)
  refine hiI h (by fun_prop) ?_
  --> ⊢ ∫ (x : ℝ) in -π..π, cos x ^ p * sin x ^ 0 = an 0 p
  rw [an]; simp
  --> ⊢ ∫ (x : ℝ) in -π..π, cos x ^ p = ac p
  induction p using Nat.twoStepInduction with
  --> ⊢ ∫ (x : ℝ) in -π..π, cos x ^ 0 = ac 0
  | zero => rw [ac]; simp; /-> ⊢ π + π = 2 * π -/ ring
  --> ⊢ ∫ (x : ℝ) in -π..π, cos x ^ 1 = ac 1
  | one => rw [ac]; /-> ⊢ ∫ (x : ℝ) in -π..π, cos x ^ 1 = if 1 = 0 then 2 * π else if 1 = 1 then 0 else (↑1 - 1) / ↑1 * ac (1 - 2) -/ simp
  --> A : ∫ (x : ℝ) in -π..π, cos x ^ p = ac p;  a✝ : ∫ (x : ℝ) in -π..π, cos x ^ (p + 1) = ac (p + 1)
  --> ⊢ ∫ (x : ℝ) in -π..π, cos x ^ (p + 2) = ac (p + 2)
  | more p A _ => rw [integral_cos_pow,A]; symm; rw [ac]; simp; left; /-> ⊢ (↑p + 2 - 1) / (↑p + 2) = (↑p + 1) / (↑p + 2) -/ ring
 | one =>
  --> ⊢ HI (volume.restrict (Set.Ioo (-π) π)) (fun x => cos x ^ p * sin x ^ 1) (an 1 p)
  refine hiI h (by fun_prop) ?_
  --> ⊢ ∫ (x : ℝ) in -π..π, cos x ^ p * sin x ^ 1 = an 1 p
  rw [an]; /-> ⊢ … = if 1 = 0 then ac p else if 1 = 1 then 0 else an (1 - 2) p - an (1 - 2) (p + 2) -/ simpa [mul_comm] using integral_sin_pow_odd_mul_cos_pow (a:=-π) (b:=π) 0 p
 --> A : ∀ (p : ℕ), HI (volume.restrict (Set.Ioo (-π) π)) (fun x => cos x ^ p * sin x ^ q) (an q p)
 --> a✝ : ∀ (p : ℕ), HI (volume.restrict (Set.Ioo (-π) π)) (fun x => cos x ^ p * sin x ^ (q + 1)) (an (q + 1) p)
 --> ⊢ HI (volume.restrict (Set.Ioo (-π) π)) (fun x => cos x ^ p * sin x ^ (q + 2)) (an (q + 2) p)
 | more q A _ => exact ((A p).sub (A (p+2))).cg (by intro x; simp only [pow_add,sin_sq]; ring) (by symm; rw [an]; /-> ⊢ (if q + 2 = 0 then ac p else if q + 2 = 1 then 0 else an (q + 2 - 2) p - an (q + 2 - 2) (p + 2)) = an q p - an q (p + 2) -/ simp)
lemma an_odd (q p) (h : (p+q)%2=1) : an q p=0 := by
 induction q using Nat.twoStepInduction generalizing p with
 | zero =>
  --> h : (p + 0) % 2 = 1  ⊢ an 0 p = 0
  rw [an]; simp
  --> ⊢ ac p = 0
  induction p using Nat.twoStepInduction with
  --> h : (0 + 0) % 2 = 1  ⊢ ac 0 = 0
  | zero => omega
  --> h : (1 + 0) % 2 = 1  ⊢ ac 1 = 0
  | one => rw [ac]; /-> ⊢ (if 1 = 0 then 2 * π else if 1 = 1 then 0 else (↑1 - 1) / ↑1 * ac (1 - 2)) = 0 -/ simp
  --> A : (p + 0) % 2 = 1 → ac p = 0;  a✝ : (p + 1 + 0) % 2 = 1 → ac (p + 1) = 0;  h : (p + 2 + 0) % 2 = 1
  --> ⊢ ac (p + 2) = 0
  | more p A _ => rw [ac]; /-> ⊢ (if p + 2 = 0 then 2 * π else if p + 2 = 1 then 0 else (↑(p + 2) - 1) / ↑(p + 2) * ac (p + 2 - 2)) = 0 -/ simp [A (by omega)]
 --> h : (p + 1) % 2 = 1  ⊢ an 1 p = 0
 | one => rw [an]; /-> ⊢ (if 1 = 0 then ac p else if 1 = 1 then 0 else an (1 - 2) p - an (1 - 2) (p + 2)) = 0 -/ simp
 --> A : ∀ (p : ℕ), (p + q) % 2 = 1 → an q p = 0;  a✝ : ∀ (p : ℕ), (p + (q + 1)) % 2 = 1 → an (q + 1) p = 0
 --> h : (p + (q + 2)) % 2 = 1  ⊢ an (q + 2) p = 0
 | more q A _ => rw [an]; /-> ⊢ (if q + 2 = 0 then ac p else if q + 2 = 1 then 0 else an (q + 2 - 2) p - an (q + 2 - 2) (p + 2)) = 0 -/ simp [A p (by omega),A (p+2) (by omega)]
lemma e1_ok (t j) : HI (volume.restrict (Set.Ioo (-1:ℝ) 1)) (fun x => (1-x^2)^t*x^j) (e1 t j) := by
 induction t generalizing j with
 --> ⊢ HI (volume.restrict (Set.Ioo (-1) 1)) (fun x => (1 - x ^ 2) ^ 0 * x ^ j) (e1 0 j)
 | zero => exact hiI (by norm_num) (by fun_prop) (by rw [e1]; /-> ⊢ ∫ (x : ℝ) in -1..1, (1 - x ^ 2) ^ 0 * x ^ j = if 0 = 0 then (1 - (-1) ^ (j + 1)) / (↑j + 1) else e1 (0 - 1) j - e1 (0 - 1) (j + 2) -/ simp)
 --> A : ∀ (j : ℕ), HI (volume.restrict (Set.Ioo (-1) 1)) (fun x => (1 - x ^ 2) ^ t * x ^ j) (e1 t j)
 --> ⊢ HI (volume.restrict (Set.Ioo (-1) 1)) (fun x => (1 - x ^ 2) ^ (t + 1) * x ^ j) (e1 (t + 1) j)
 | succ t A => exact ((A j).sub (A (j+2))).cg (by intro; ring) (by symm; rw [e1]; /-> ⊢ (if t + 1 = 0 then (1 - (-1) ^ (j + 1)) / (↑j + 1) else e1 (t + 1 - 1) j - e1 (t + 1 - 1) (j + 2)) = e1 t j - e1 t (j + 2) -/ simp)
lemma x0_ok {b : ℝ} (h : 0<b) (i) : HI (volume.restrict (Set.Ioi (1:ℝ))) (fun x => x^i*exp (-b*x)) (x0 i b) := by
 have I (i : ℕ) : IntegrableOn (fun x : ℝ => x^i*exp (-b*x)) (Set.Ioi 1) := by
  have := integrableOn_rpow_mul_exp_neg_mul_rpow (s:=i) (p:=1) (by linarith [i.cast_nonneg (α:=ℝ)]) (by norm_num) h
  --> this : IntegrableOn (fun x => x ^ ↑i * rexp (-b * x ^ 1)) (Set.Ioi 0) volume
  simpa using this.mono_set (Set.Ioi_subset_Ioi zero_le_one)
 have E (i : ℕ) := integral_Ioi_of_hasDerivAt_of_tendsto' (a:=1) (m:=0) (f:=fun x : ℝ => x^i*exp (-b*x)) (f':=fun x => i*(x^(i-1)*exp (-b*x))-b*(x^i*exp (-b*x)))
  (fun x _ => ((hasDerivAt_pow i x).mul ((hasDerivAt_id' x).const_mul (-b)).exp).congr_deriv (by ring))
  (((I _).const_mul _).sub ((I _).const_mul _)) (by simpa using tendsto_rpow_mul_exp_neg_mul_atTop_nhds_zero i b h)
 --> E : ∀ (i : ℕ), ∫ (x : ℝ) in Set.Ioi 1, ↑i * (x ^ (i - 1) * rexp (-b * x)) - b * (x ^ i * rexp (-b * x)) = 0 - 1 ^ i * rexp (-b * 1)
 refine ⟨I i,?_⟩
 --> ⊢ ∫ (x : ℝ) in Set.Ioi 1, (fun x => x ^ i * rexp (-b * x)) x = x0 i b
 simp only [integral_sub ((I _).const_mul _) ((I _).const_mul _),integral_const_mul] at E
 --> E : ∀ (i : ℕ), (↑i * ∫ (a : ℝ) in Set.Ioi 1, a ^ (i - 1) * rexp (-b * a)) - b * ∫ (a : ℝ) in Set.Ioi 1, a ^ i * rexp (-b * a) = 0 - 1 ^ i * rexp (-b * 1)
 induction i with
 --> ⊢ ∫ (x : ℝ) in Set.Ioi 1, (fun x => x ^ 0 * rexp (-b * x)) x = x0 0 b
 | zero => have := E 0; rw [x0]; simp at this ⊢; rw [eq_div_iff h.ne']; /-> this : b * ∫ (a : ℝ) in Set.Ioi 1, rexp (-(b * a)) = rexp (-b)  ⊢ (∫ (x : ℝ) in Set.Ioi 1, rexp (-(b * x))) * b = rexp (-b) -/ linarith
 --> A : ∫ (x : ℝ) in Set.Ioi 1, (fun x => x ^ i * rexp (-b * x)) x = x0 i b
 --> ⊢ ∫ (x : ℝ) in Set.Ioi 1, (fun x => x ^ (i + 1) * rexp (-b * x)) x = x0 (i + 1) b
 | succ i A => have := E (i+1); rw [x0]; simp at this A ⊢; rw [eq_div_iff h.ne',←A]; /-> this : ((↑i + 1) * ∫ (a : ℝ) in Set.Ioi 1, a ^ i * rexp (-(b * a))) - b * ∫ (a : ℝ) in Set.Ioi 1, a ^ (i + 1) * rexp (-(b * a)) = -rexp (-b);  A : ∫ (x : ℝ) in Set.Ioi 1, x ^ i * rexp (-(b * x)) = x0 i b  ⊢ (∫ (x : ℝ) in Set.Ioi 1, x ^ (i + 1) * rexp (-(b * x))) * b = rexp (-b) + (↑i + 1) * ∫ (x : ℝ) in Set.Ioi 1, x ^ i * rexp (-(b * x)) -/ linarith
lemma x1_ok {b : ℝ} (h : 0<b) (t i) : HI (volume.restrict (Set.Ioi (1:ℝ))) (fun x => (x^2-1)^t*x^i*exp (-b*x)) (x1 t i b) := by
 induction t generalizing i with
 --> ⊢ HI (volume.restrict (Set.Ioi 1)) (fun x => (x ^ 2 - 1) ^ 0 * x ^ i * rexp (-b * x)) (x1 0 i b)
 | zero => rw [x1]; /-> ⊢ HI (volume.restrict (Set.Ioi 1)) … (if 0 = 0 then x0 i b else x1 (0 - 1) (i + 2) b - x1 (0 - 1) i b) -/ simpa using x0_ok h i
 --> A : ∀ (i : ℕ), HI (volume.restrict (Set.Ioi 1)) (fun x => (x ^ 2 - 1) ^ t * x ^ i * rexp (-b * x)) (x1 t i b)
 --> ⊢ HI (volume.restrict (Set.Ioi 1)) (fun x => (x ^ 2 - 1) ^ (t + 1) * x ^ i * rexp (-b * x)) (x1 (t + 1) i b)
 | succ t A => exact ((A (i+2)).sub (A i)).cg (by intro; ring) (by symm; rw [x1]; /-> ⊢ (if t + 1 = 0 then x0 i b else x1 (t + 1 - 1) (i + 2) b - x1 (t + 1 - 1) i b) = x1 t (i + 2) b - x1 t i b -/ simp)
def xi (h : ℝ) (x : Space) := (‖x+h • unit 2‖+‖x-h • unit 2‖)/(2*h)
def et (h : ℝ) (x : Space) := (‖x+h • unit 2‖-‖x-h • unit 2‖)/(2*h)
def wt (h : ℝ) (x : Space) := exp (-(4.4*h)*xi h x)/‖x+h • unit 2‖
lemma mo_ok (a b) (H : 0<hh a b) : Rpr (xi (hh a b)) (et (hh a b)) (· 0) (· 1) (wt (hh a b)) (mo a b) := by
 intro i j p q
 --> i j p q : ℕ
 --> ⊢ HI volume (fun x => wt (hh a b) x * (xi (hh a b) x ^ i * et (hh a b) x ^ j * (fun x => x.ofLp 0) x ^ p * (fun x => x.ofLp 1) x ^ q)) (mo a b i j p q)
 simp only [mo]
 --> ⊢ HI volume (fun x => wt (hh a b) x * (… * x.ofLp 0 ^ p * x.ofLp 1 ^ q)) (hh a b ^ 2 * (hh a b ^ 2) ^ ((p + q) / 2) * (x1 ((p + q) / 2) (i + 1) (4.4 * hh a b) * e1 ((p + q) / 2) j * an q p - x1 ((p + q) / 2) i (4.4 * hh a b) * e1 ((p + q) / 2) (j + 1) * an q p))
 generalize hh a b=h at *
 --> h : ℝ;  H : 0 < h
 --> ⊢ HI volume (fun x => wt h x * (xi h x ^ i * et h x ^ j * x.ofLp 0 ^ p * x.ofLp 1 ^ q)) (h ^ 2 * (h ^ 2) ^ ((p + q) / 2) * (x1 ((p + q) / 2) (i + 1) (4.4 * h) * e1 ((p + q) / 2) j * an q p - x1 ((p + q) / 2) i (4.4 * h) * e1 ((p + q) / 2) (j + 1) * an q p))
 have T := Transforms.spheroidal H (fun x => wt h x*(xi h x^i*et h x^j*x 0^p*x 1^q)) (by unfold wt xi et; /-> ⊢ Measurable fun x => rexp (-(4.4 * h) * ((‖x + h • unit 2‖ + ‖x - h • unit 2‖) / (2 * h))) / ‖x + h • unit 2‖ * (((‖x + h • unit 2‖ + ‖x - h • unit 2‖) / (2 * h)) ^ i * ((‖x + h • unit 2‖ - ‖x - h • unit 2‖) / (2 * h)) ^ j * x.ofLp 0 ^ p * x.ofLp 1 ^ q) -/ fun_prop)
 --> T : Transforms (fun x => wt h x * (xi h x ^ i * et h x ^ j * x.ofLp 0 ^ p * x.ofLp 1 ^ q)) ((Set.Ioi 1 ×ˢ Set.Ioo (-1) 1) ×ˢ Set.Ioo (-π) π) fun x => match x with | ((ξ, η), φ) => h ^ 3 * (ξ ^ 2 - η ^ 2) * (wt h (spheroidalPoint h ξ η φ) * (xi h (spheroidalPoint h ξ η φ) ^ i * et h (spheroidalPoint h ξ η φ) ^ j * (spheroidalPoint h ξ η φ).ofLp 0 ^ p * (spheroidalPoint h ξ η φ).ofLp 1 ^ q))
 let G := fun u : ℝ×ℝ => h^2*(u.1-u.2)*exp (-(4.4*h)*u.1)*u.1^i*u.2^j*√(h^2*(u.1^2-1)*(1-u.2^2))^(p+q)
 have I : Integrable (fun x => wt h x*(xi h x^i*et h x^j*x 0^p*x 1^q)) := by
  have A : Tempered (xi h) := by unfold xi; /-> ⊢ Tempered fun x => (‖x + h • unit 2‖ + ‖x - h • unit 2‖) / (2 * h) -/ fun_prop
  have B : Tempered (et h) := by unfold et; /-> ⊢ Tempered fun x => (‖x + h • unit 2‖ - ‖x - h • unit 2‖) / (2 * h) -/ fun_prop
  have C : Trial (fun x => exp (-(4.4*h)*xi h x)) := Trial.exp (a:=1) (by fun_prop) one_pos ‖h • unit 2‖ (fun x => by
   --> x : Space  ⊢ -(4.4 * h) * xi h x ≤ ‖h • unit 2‖ - 1 * ‖x‖
   have : h*xi h x=(‖x+h • unit 2‖+‖x-h • unit 2‖)/2 := by unfold xi; /-> ⊢ h * ((‖x + h • unit 2‖ + ‖x - h • unit 2‖) / (2 * h)) = (‖x + h • unit 2‖ + ‖x - h • unit 2‖) / 2 -/ field_simp
   linarith [norm_sub_norm_le x (h • unit 2),norm_nonneg (x+h • unit 2),norm_nonneg (x-h • unit 2)])
  have D (e : Space → ℝ) (he : Trial e) (c : Space) : Integrable (fun x => e x/‖x-c‖*(xi h x^i*et h x^j*x 0^p*x 1^q)) := by fun_prop
  simpa only [wt,sub_neg_eq_add] using D _ C (-(h • unit 2))
 refine ⟨I,?_⟩
 --> ⊢ ∫ (x : Space), … x = h ^ 2 * (h ^ 2) ^ ((p + q) / 2) * …
 rw [T.integral,setIntegral_congr_fun (g:=fun u => G u.1*(cos u.2^p*sin u.2^q)) (by measurability)]
 swap
 --> ⊢ Set.EqOn (fun p_1 => match p_1 with | ((ξ, η), φ) => h ^ 3 * (ξ ^ 2 - η ^ 2) * (wt h (spheroidalPoint h ξ η φ) * (xi h (spheroidalPoint h ξ η φ) ^ i * et h (spheroidalPoint h ξ η φ) ^ j * (spheroidalPoint h ξ η φ).ofLp 0 ^ p * (spheroidalPoint h ξ η φ).ofLp 1 ^ q))) (fun u => G u.1 * (cos u.2 ^ p * sin u.2 ^ q)) ((Set.Ioi 1 ×ˢ Set.Ioo (-1) 1) ×ˢ Set.Ioo (-π) π)
 · rintro ⟨⟨s,t⟩,φ⟩ ⟨⟨hs,ht⟩,-⟩
   --> φ s t : ℝ;  hs : ((s, t), φ).1.1 ∈ Set.Ioi 1;  ht : ((s, t), φ).1.2 ∈ Set.Ioo (-1) 1
   --> ⊢ … ((s, t), φ) = … ((s, t), φ)
   obtain ⟨A,B⟩ := spheroidalPoint_dist H hs ht φ
   --> A : ‖spheroidalPoint h ((s, t), φ).1.1 ((s, t), φ).1.2 φ + h • unit 2‖ = h * (((s, t), φ).1.1 + ((s, t), φ).1.2)
   --> B : ‖spheroidalPoint h ((s, t), φ).1.1 ((s, t), φ).1.2 φ - h • unit 2‖ = h * (((s, t), φ).1.1 - ((s, t), φ).1.2)
   dsimp only at A B hs ht ⊢
   --> hs : s ∈ Set.Ioi 1;  ht : t ∈ Set.Ioo (-1) 1
   --> A : ‖spheroidalPoint h s t φ + h • unit 2‖ = h * (s + t)
   --> B : ‖spheroidalPoint h s t φ - h • unit 2‖ = h * (s - t)
   --> ⊢ h ^ 3 * (s ^ 2 - t ^ 2) * (wt h (spheroidalPoint h s t φ) * (xi h (spheroidalPoint h s t φ) ^ i * et h (spheroidalPoint h s t φ) ^ j * (spheroidalPoint h s t φ).ofLp 0 ^ p * (spheroidalPoint h s t φ).ofLp 1 ^ q)) = G (s, t) * (cos φ ^ p * sin φ ^ q)
   have C : xi h (spheroidalPoint h s t φ)=s := by rw [xi,A,B]; /-> ⊢ (h * (s + t) + h * (s - t)) / (2 * h) = s -/ field
   have D : et h (spheroidalPoint h s t φ)=t := by rw [et,A,B]; /-> ⊢ (h * (s + t) - h * (s - t)) / (2 * h) = t -/ field
   have : 0<s+t := by linarith [ht.1,Set.mem_Ioi.1 hs]
   rw [wt,C,D,A]; simp only [G,spheroidalPoint,Matrix.cons_val_zero,Matrix.cons_val_one,mul_pow,pow_add]
   --> ⊢ h ^ 3 * (s ^ 2 - t ^ 2) * (rexp (-(4.4 * h) * s) / (h * (s + t)) * (s ^ i * t ^ j * (√(h ^ 2 * (s ^ 2 - 1) * (1 - t ^ 2)) ^ p * cos φ ^ p) * (√(h ^ 2 * (s ^ 2 - 1) * (1 - t ^ 2)) ^ q * sin φ ^ q))) = h ^ 2 * (s - t) * rexp (-(4.4 * h) * s) * s ^ i * t ^ j * (√(h ^ 2 * (s ^ 2 - 1) * (1 - t ^ 2)) ^ p * √(h ^ 2 * (s ^ 2 - 1) * (1 - t ^ 2)) ^ q) * (cos φ ^ p * sin φ ^ q)
   field
 --> ⊢ ∫ (x : (ℝ × ℝ) × ℝ) in (Set.Ioi 1 ×ˢ Set.Ioo (-1) 1) ×ˢ Set.Ioo (-π) π, G x.1 * (cos x.2 ^ p * sin x.2 ^ q) = …
 simp only [Measure.volume_eq_prod,←Measure.prod_restrict]
 --> ⊢ ∫ (x : (ℝ × ℝ) × ℝ), G x.1 * (cos x.2 ^ p * sin x.2 ^ q) ∂((volume.restrict (Set.Ioi 1)).prod (volume.restrict (Set.Ioo (-1) 1))).prod (volume.restrict (Set.Ioo (-π) π)) = …
 rw [integral_prod_mul G (fun x => cos x^p*sin x^q),(an_ok q p).2]
 --> ⊢ (∫ (x : ℝ × ℝ), G x ∂(volume.restrict (Set.Ioi 1)).prod (volume.restrict (Set.Ioo (-1) 1))) * an q p = …
 by_cases o : (p+q)%2=1
 --> o : (p + q) % 2 = 1
 · simp [an_odd q p o]
 --> o : ¬(p + q) % 2 = 1
 have e : p+q=2*((p+q)/2) := by omega
 generalize (p+q)/2=t at *
 --> t : ℕ;  e : p + q = 2 * t
 --> ⊢ … = h ^ 2 * (h ^ 2) ^ t * (x1 t (i + 1) (4.4 * h) * e1 t j * an q p - x1 t i (4.4 * h) * e1 t (j + 1) * an q p)
 have hb : 0<4.4*h := by positivity
 have K := ((((x1_ok hb t (i+1)).prod (e1_ok t j)).sub ((x1_ok hb t i).prod (e1_ok t (j+1)))).mul (h^2*(h^2)^t)).2
 --> K : ∫ (x : ℝ × ℝ), (fun x => h ^ 2 * (h ^ 2) ^ t * ((x.1 ^ 2 - 1) ^ t * x.1 ^ (i + 1) * rexp (-(4.4 * h) * x.1) * ((1 - x.2 ^ 2) ^ t * x.2 ^ j) - (x.1 ^ 2 - 1) ^ t * x.1 ^ i * rexp (-(4.4 * h) * x.1) * ((1 - x.2 ^ 2) ^ t * x.2 ^ (j + 1)))) x ∂(volume.restrict (Set.Ioi 1)).prod (volume.restrict (Set.Ioo (-1) 1)) = h ^ 2 * (h ^ 2) ^ t * (x1 t (i + 1) (4.4 * h) * e1 t j - x1 t i (4.4 * h) * e1 t (j + 1))
 rw [←sub_mul,←mul_assoc,←K,Measure.prod_restrict]; congr 1
 --> ⊢ ∫ (x : ℝ × ℝ) in Set.Ioi 1 ×ˢ Set.Ioo (-1) 1, G x ∂volume.prod volume = ∫ (x : ℝ × ℝ) in Set.Ioi 1 ×ˢ Set.Ioo (-1) 1, (fun x => h ^ 2 * (h ^ 2) ^ t * ((x.1 ^ 2 - 1) ^ t * x.1 ^ (i + 1) * rexp (-(4.4 * h) * x.1) * ((1 - x.2 ^ 2) ^ t * x.2 ^ j) - (x.1 ^ 2 - 1) ^ t * x.1 ^ i * rexp (-(4.4 * h) * x.1) * ((1 - x.2 ^ 2) ^ t * x.2 ^ (j + 1)))) x ∂volume.prod volume
 refine setIntegral_congr_fun (by measurability) ?_
 --> ⊢ Set.EqOn G … (Set.Ioi 1 ×ˢ Set.Ioo (-1) 1)
 rintro ⟨s,u⟩ ⟨(hs : 1<s),(h1 : -1<u),(h2 : u<1)⟩
 --> s u : ℝ;  hs : 1 < s;  h1 : -1 < u;  h2 : u < 1  ⊢ G (s, u) = … (s, u)
 have : 0≤ s^2-1 := by nlinarith
 have : 0≤1-u^2 := by nlinarith
 simp only [G]; rw [e,pow_mul,sq_sqrt (by positivity),mul_pow,mul_pow]; /-> ⊢ h ^ 2 * (s - u) * rexp (-(4.4 * h) * s) * s ^ i * u ^ j * ((h ^ 2) ^ t * (s ^ 2 - 1) ^ t * (1 - u ^ 2) ^ t) = h ^ 2 * (h ^ 2) ^ t * ((s ^ 2 - 1) ^ t * s ^ (i + 1) * rexp (-(4.4 * h) * s) * ((1 - u ^ 2) ^ t * u ^ j) - (s ^ 2 - 1) ^ t * s ^ i * rexp (-(4.4 * h) * s) * ((1 - u ^ 2) ^ t * u ^ (j + 1))) -/ ring
end
end

-- Module Rec
section
noncomputable section
open QM Numerics Finset Real

section
variable {ξ η v z f : Space → ℝ} {y : Space → Space} {a b w : ℕ} {o : ℝ}
lemma plA_ok (H : Rpr ξ η v z f (mo a b)) (m : ℕ) (c : ℂ) :
 Rpr ξ η v z (fun x => f x * (c*(⟨o+hh a b*ξ x*η x,v x⟩:ℂ)^m).re) (fun i j p q => plA m a b w i j p q o c.re c.im) := by
 induction m generalizing c with
 --> ⊢ Rpr ξ η v z (fun x => f x * (c * … ^ 0).re) fun i j p q => plA 0 a b w i j p q o c.re c.im
 | zero => exact (H.mul c.re).cg (by intro x; simp [mul_comm]) (by intros; rw [plA]; /-> ⊢ c.re * mo a b i✝ j✝ p✝ q✝ = if 0 = 0 then mo a b i✝ j✝ p✝ q✝ * c.re else o * plA (0 - 1) a b w i✝ j✝ p✝ q✝ o c.re c.im + hh a b * plA (0 - 1) a b w (i✝ + 1) (j✝ + 1) p✝ q✝ o c.re c.im + plA (0 - 1) a b w i✝ j✝ (p✝ + 1) q✝ o (-c.im) c.re -/ simp [mul_comm])
 | succ m ih =>
  --> ih : ∀ (c : ℂ), Rpr ξ η v z (fun x => f x * (c * { re := o + hh a b * ξ x * η x, im := v x } ^ m).re) fun i j p q => plA m a b w i j p q o c.re c.im
  --> ⊢ Rpr ξ η v z (fun x => f x * (c * … ^ (m + 1)).re) fun i j p q => plA (m + 1) a b w i j p q o c.re c.im
  refine ((((ih c).mul o).add ((ih c).s1.s2.mul (hh a b))).add (ih (c*Complex.I)).s3).cg ?_ ?_
  --> ⊢ ∀ (x : Space), o * (f x * (c * … ^ m).re) + hh a b * (η x * (ξ x * (f x * (c * { re := o + hh a b * ξ x * η x, im := v x } ^ m).re))) + v x * (f x * (c * Complex.I * { re := o + hh a b * ξ x * η x, im := v x } ^ m).re) = f x * (c * { re := o + hh a b * ξ x * η x, im := v x } ^ (m + 1)).re
  · intro x; simp [pow_succ]; ring
  --> ⊢ ∀ (i j p q : ℕ), o * plA m a b w i j p q o c.re c.im + hh a b * plA m a b w (i + 1) (j + 1) p q o c.re c.im + plA m a b w i j (p + 1) q o (c * Complex.I).re (c * Complex.I).im = …
  · intros; symm; rw [plA]; /-> ⊢ (if m + 1 = 0 then mo a b i✝ j✝ p✝ q✝ * c.re else o * plA (m + 1 - 1) a b w i✝ j✝ p✝ q✝ o c.re c.im + hh a b * plA (m + 1 - 1) a b w (i✝ + 1) (j✝ + 1) p✝ q✝ o c.re c.im + plA (m + 1 - 1) a b w i✝ j✝ (p✝ + 1) q✝ o (-c.im) c.re) = o * plA m a b w i✝ j✝ p✝ q✝ o c.re c.im + hh a b * plA m a b w (i✝ + 1) (j✝ + 1) p✝ q✝ o c.re c.im + plA m a b w i✝ j✝ (p✝ + 1) q✝ o (c * Complex.I).re (c * Complex.I).im -/ simp
lemma stA_ok (H : Rpr ξ η v z f (mo a b)) (n : ℕ) (hn : n<91)
 (h0 : ∀ x, (y x 0 + y x 1*Complex.I:ℂ) = ⟨cx a b,cy a b⟩*⟨o+hh a b*ξ x*η x,v x⟩)
 (h2 : ∀ x, y x 2=z x) (hr : ∀ x, ‖y x‖=hh a b*ξ x+o*η x) :
 Rpr ξ η v z (fun x => f x*pol n (y x)) (fun i j p q => stA n a b w i j p q o) := by
 let P := fun k x => f x*Harmonic.raw (Harmonic.phase (qq n).2.1) (sm n) k (y x)
 have L0 : Rpr ξ η v z (P 0) (fun i j p q => lgA 0 n a b w i j p q o) := by
  refine ((plA_ok (o:=o) (w:=w) H ⟨rt n a b 0,rt n a b 1⟩ (m:=sm n)).mul (∏ t ∈ range (sm n), (2*t+1:ℝ))).cg ?_ ?_
  --> ⊢ ∀ (x : Space), (∏ t ∈ range (sm n), (2 * ↑t + 1)) * (f x * ({ re := rt n a b 0, im := rt n a b 1 } * { re := o + hh a b * ξ x * η x, im := v x } ^ sm n).re) = P 0 x
  · intro x; simp only [P,Harmonic.raw,Harmonic.planar,legendreFactor,h0,rt_ok n a b hn,mul_pow,mul_assoc]; /-> x : Space  ⊢ (∏ t ∈ range (sm n), (2 * ↑t + 1)) * (f x * (Harmonic.phase (qq n).2.1 * ({ re := cx a b, im := cy a b } ^ sm n * { re := o + hh a b * (ξ x * η x), im := v x } ^ sm n)).re) = f x * ((∏ i ∈ range (sm n), (2 * ↑i + 1)) * (Harmonic.phase (qq n).2.1 * ({ re := cx a b, im := cy a b } ^ sm n * { re := o + hh a b * (ξ x * η x), im := v x } ^ sm n)).re) -/ ring
  --> ⊢ ∀ (i j p q : ℕ), (∏ t ∈ range (sm n), (2 * ↑t + 1)) * plA (sm n) a b w i j p q o { re := rt n a b 0, im := rt n a b 1 }.re { re := rt n a b 0, im := rt n a b 1 }.im = lgA 0 n a b w i j p q o
  · intros; rw [lgA]; simp
 have L (k) : Rpr ξ η v z (P k) (fun i j p q => lgA k n a b w i j p q o) := by
  induction k using Nat.twoStepInduction with
  --> ⊢ Rpr ξ η v z (P 0) fun i j p q => lgA 0 n a b w i j p q o
  | zero => exact L0
  | one =>
   --> ⊢ Rpr ξ η v z (P 1) fun i j p q => lgA 1 n a b w i j p q o
   refine (L0.s4.mul (2*sm n+1)).cg ?_ ?_
   --> ⊢ ∀ (x : Space), (2 * ↑(sm n) + 1) * (z x * P 0 x) = P 1 x
   · intro x; simp only [P,Harmonic.raw,legendreFactor,h2]; /-> x : Space  ⊢ (2 * ↑(sm n) + 1) * (z x * (f x * ((∏ i ∈ range (sm n), (2 * ↑i + 1)) * Harmonic.planar (Harmonic.phase (qq n).2.1) (sm n) (y x)))) = f x * (((2 * ↑(sm n) + 1) * z x * ∏ i ∈ range (sm n), (2 * ↑i + 1)) * Harmonic.planar (Harmonic.phase (qq n).2.1) (sm n) (y x)) -/ ring
   --> ⊢ ∀ (i j p q : ℕ), (2 * ↑(sm n) + 1) * lgA 0 n a b w i j p (q + 1) o = lgA 1 n a b w i j p q o
   · intros; symm; rw [lgA]; simp
  | more k A B =>
   --> A : Rpr ξ η v z (P k) fun i j p q => lgA k n a b w i j p q o
   --> B : Rpr ξ η v z (P (k + 1)) fun i j p q => lgA (k + 1) n a b w i j p q o
   --> ⊢ Rpr ξ η v z (P (k + 2)) fun i j p q => lgA (k + 2) n a b w i j p q o
   refine ((B.s4.mul ((2*k+2*sm n+3)/(k+2))).add ((((A.s1.s1.mul (hh a b^2)).add (A.s1.s2.mul (2*hh a b*o))).add (A.s2.s2.mul (o^2))).mul (-(k+2*sm n+1)/(k+2)))).cg ?_ ?_
   --> ⊢ ∀ (x : Space), (2 * ↑k + 2 * ↑(sm n) + 3) / (↑k + 2) * (z x * P (k + 1) x) + -(↑k + 2 * ↑(sm n) + 1) / (↑k + 2) * (hh a b ^ 2 * (ξ x * (ξ x * P k x)) + 2 * hh a b * o * (η x * (ξ x * P k x)) + o ^ 2 * (η x * (η x * P k x))) = P (k + 2) x
   · intro x; simp only [P,Harmonic.raw,legendreFactor,h2,hr]; ring
   --> ⊢ ∀ (i j p q : ℕ), (2 * ↑k + 2 * ↑(sm n) + 3) / (↑k + 2) * lgA (k + 1) n a b w i j p (q + 1) o + -(↑k + 2 * ↑(sm n) + 1) / (↑k + 2) * (hh a b ^ 2 * lgA k n a b w (i + 1 + 1) j p q o + 2 * hh a b * o * lgA k n a b w (i + 1) (j + 1) p q o + o ^ 2 * lgA k n a b w i (j + 1 + 1) p q o) = lgA (k + 2) n a b w i j p q o
   · intros; symm; rw [lgA]; simp [add_assoc]; ring
 have R (k) : Rpr ξ η v z (fun x => ‖y x‖^k*P (sl n-sm n) x) (fun i j p q => rpA k n a b w i j p q o) := by
  induction k with
  --> ⊢ Rpr ξ η v z (fun x => ‖y x‖ ^ 0 * P (sl n - sm n) x) fun i j p q => rpA 0 n a b w i j p q o
  | zero => exact (L (sl n-sm n)).cg (by simp) (by intros; rw [rpA]; /-> ⊢ lgA (sl n - sm n) n a b w i✝ j✝ p✝ q✝ o = if 0 = 0 then lgA (sl n - sm n) n a b w i✝ j✝ p✝ q✝ o else hh a b * rpA (0 - 1) n a b w (i✝ + 1) j✝ p✝ q✝ o + o * rpA (0 - 1) n a b w i✝ (j✝ + 1) p✝ q✝ o -/ simp)
  | succ k A =>
   --> A : Rpr ξ η v z (fun x => ‖y x‖ ^ k * P (sl n - sm n) x) fun i j p q => rpA k n a b w i j p q o
   --> ⊢ Rpr ξ η v z (fun x => ‖y x‖ ^ (k + 1) * P (sl n - sm n) x) fun i j p q => rpA (k + 1) n a b w i j p q o
   refine ((A.s1.mul (hh a b)).add (A.s2.mul o)).cg ?_ ?_
   --> ⊢ ∀ (x : Space), hh a b * (ξ x * (‖y x‖ ^ k * P (sl n - sm n) x)) + o * (η x * (‖y x‖ ^ k * P (sl n - sm n) x)) = ‖y x‖ ^ (k + 1) * P (sl n - sm n) x
   · intro x; simp only [hr]; /-> x : Space  ⊢ hh a b * (ξ x * ((hh a b * ξ x + o * η x) ^ k * P (sl n - sm n) x)) + o * (η x * ((hh a b * ξ x + o * η x) ^ k * P (sl n - sm n) x)) = (hh a b * ξ x + o * η x) ^ (k + 1) * P (sl n - sm n) x -/ ring
   --> ⊢ ∀ (i j p q : ℕ), hh a b * rpA k n a b w (i + 1) j p q o + o * rpA k n a b w i (j + 1) p q o = rpA (k + 1) n a b w i j p q o
   · intros; symm; rw [rpA]; /-> ⊢ (if k + 1 = 0 then lgA (sl n - sm n) n a b w i✝ j✝ p✝ q✝ o else hh a b * rpA (k + 1 - 1) n a b w (i✝ + 1) j✝ p✝ q✝ o + o * rpA (k + 1 - 1) n a b w i✝ (j✝ + 1) p✝ q✝ o) = hh a b * rpA k n a b w (i✝ + 1) j✝ p✝ q✝ o + o * rpA k n a b w i✝ (j✝ + 1) p✝ q✝ o -/ simp
 refine ((Rpr.sum (fun k => (R k).mul (lc n k)) (sj n+1)).mul (nr n)).cg ?_ ?_
 --> ⊢ ∀ (x : Space), nr n * ∑ k ∈ range (sj n + 1), lc n k * (‖y x‖ ^ k * P (sl n - sm n) x) = f x * pol n (y x)
 · intro x; simp only [pol,P,mul_sum]; /-> x : Space  ⊢ ∑ i ∈ range (sj n + 1), nr n * (lc n i * (‖y x‖ ^ i * (f x * Harmonic.raw (Harmonic.phase (qq n).2.1) (sm n) (sl n - sm n) (y x)))) = ∑ i ∈ range (sj n + 1), f x * (nr n * (lc n i * ‖y x‖ ^ i * Harmonic.raw (Harmonic.phase (qq n).2.1) (sm n) (sl n - sm n) (y x))) -/ exact sum_congr rfl fun _ _ => by ring
 --> ⊢ ∀ (i j p q : ℕ), nr n * ∑ k ∈ range (sj n + 1), lc n k * rpA k n a b w i j p q o = stA n a b w i j p q o
 · intros; /-> ⊢ nr n * ∑ k ∈ range (sj n + 1), lc n k * rpA k n a b w i✝ j✝ p✝ q✝ o = stA n a b w i✝ j✝ p✝ q✝ o -/ simp [stA]
end

section
variable {ξ η v z f : Space → ℝ} {y : Space → Space} {a b w : ℕ} {o : ℝ}
lemma plB_ok (H : Rpr ξ η v z f (tt a b w)) (m : ℕ) (c : ℂ) :
 Rpr ξ η v z (fun x => f x * (c*(⟨o+hh a b*ξ x*η x,v x⟩:ℂ)^m).re) (fun i j p q => plB m a b w i j p q o c.re c.im) := by
 induction m generalizing c with
 --> ⊢ Rpr ξ η v z (fun x => f x * (c * … ^ 0).re) fun i j p q => plB 0 a b w i j p q o c.re c.im
 | zero => exact (H.mul c.re).cg (by intro x; simp [mul_comm]) (by intros; rw [plB]; /-> ⊢ c.re * tt a b w i✝ j✝ p✝ q✝ = if 0 = 0 then tt a b w i✝ j✝ p✝ q✝ * c.re else o * plB (0 - 1) a b w i✝ j✝ p✝ q✝ o c.re c.im + hh a b * plB (0 - 1) a b w (i✝ + 1) (j✝ + 1) p✝ q✝ o c.re c.im + plB (0 - 1) a b w i✝ j✝ (p✝ + 1) q✝ o (-c.im) c.re -/ simp [mul_comm])
 | succ m ih =>
  --> ih : ∀ (c : ℂ), Rpr ξ η v z (fun x => f x * (c * { re := o + hh a b * ξ x * η x, im := v x } ^ m).re) fun i j p q => plB m a b w i j p q o c.re c.im
  --> ⊢ Rpr ξ η v z (fun x => f x * (c * … ^ (m + 1)).re) fun i j p q => plB (m + 1) a b w i j p q o c.re c.im
  refine ((((ih c).mul o).add ((ih c).s1.s2.mul (hh a b))).add (ih (c*Complex.I)).s3).cg ?_ ?_
  --> ⊢ ∀ (x : Space), o * (f x * (c * … ^ m).re) + hh a b * (η x * (ξ x * (f x * (c * { re := o + hh a b * ξ x * η x, im := v x } ^ m).re))) + v x * (f x * (c * Complex.I * { re := o + hh a b * ξ x * η x, im := v x } ^ m).re) = f x * (c * { re := o + hh a b * ξ x * η x, im := v x } ^ (m + 1)).re
  · intro x; simp [pow_succ]; ring
  --> ⊢ ∀ (i j p q : ℕ), o * plB m a b w i j p q o c.re c.im + hh a b * plB m a b w (i + 1) (j + 1) p q o c.re c.im + plB m a b w i j (p + 1) q o (c * Complex.I).re (c * Complex.I).im = …
  · intros; symm; rw [plB]; /-> ⊢ (if m + 1 = 0 then tt a b w i✝ j✝ p✝ q✝ * c.re else o * plB (m + 1 - 1) a b w i✝ j✝ p✝ q✝ o c.re c.im + hh a b * plB (m + 1 - 1) a b w (i✝ + 1) (j✝ + 1) p✝ q✝ o c.re c.im + plB (m + 1 - 1) a b w i✝ j✝ (p✝ + 1) q✝ o (-c.im) c.re) = o * plB m a b w i✝ j✝ p✝ q✝ o c.re c.im + hh a b * plB m a b w (i✝ + 1) (j✝ + 1) p✝ q✝ o c.re c.im + plB m a b w i✝ j✝ (p✝ + 1) q✝ o (c * Complex.I).re (c * Complex.I).im -/ simp
lemma stB_ok (H : Rpr ξ η v z f (tt a b w)) (n : ℕ) (hn : n<91)
 (h0 : ∀ x, (y x 0 + y x 1*Complex.I:ℂ) = ⟨cx a b,cy a b⟩*⟨o+hh a b*ξ x*η x,v x⟩)
 (h2 : ∀ x, y x 2=z x) (hr : ∀ x, ‖y x‖=hh a b*ξ x+o*η x) :
 Rpr ξ η v z (fun x => f x*pol n (y x)) (fun i j p q => stB n a b w i j p q o) := by
 let P := fun k x => f x*Harmonic.raw (Harmonic.phase (qq n).2.1) (sm n) k (y x)
 have L0 : Rpr ξ η v z (P 0) (fun i j p q => lgB 0 n a b w i j p q o) := by
  refine ((plB_ok (o:=o) (w:=w) H ⟨rt n a b 0,rt n a b 1⟩ (m:=sm n)).mul (∏ t ∈ range (sm n), (2*t+1:ℝ))).cg ?_ ?_
  --> ⊢ ∀ (x : Space), (∏ t ∈ range (sm n), (2 * ↑t + 1)) * (f x * ({ re := rt n a b 0, im := rt n a b 1 } * { re := o + hh a b * ξ x * η x, im := v x } ^ sm n).re) = P 0 x
  · intro x; simp only [P,Harmonic.raw,Harmonic.planar,legendreFactor,h0,rt_ok n a b hn,mul_pow,mul_assoc]; ring
  --> ⊢ ∀ (i j p q : ℕ), (∏ t ∈ range (sm n), (2 * ↑t + 1)) * plB (sm n) a b w i j p q o { re := rt n a b 0, im := rt n a b 1 }.re { re := rt n a b 0, im := rt n a b 1 }.im = lgB 0 n a b w i j p q o
  · intros; rw [lgB]; simp
 have L (k) : Rpr ξ η v z (P k) (fun i j p q => lgB k n a b w i j p q o) := by
  induction k using Nat.twoStepInduction with
  --> ⊢ Rpr ξ η v z (P 0) fun i j p q => lgB 0 n a b w i j p q o
  | zero => exact L0
  | one =>
   --> ⊢ Rpr ξ η v z (P 1) fun i j p q => lgB 1 n a b w i j p q o
   refine (L0.s4.mul (2*sm n+1)).cg ?_ ?_
   --> ⊢ ∀ (x : Space), (2 * ↑(sm n) + 1) * (z x * P 0 x) = P 1 x
   · intro x; simp only [P,Harmonic.raw,legendreFactor,h2]; ring
   --> ⊢ ∀ (i j p q : ℕ), (2 * ↑(sm n) + 1) * lgB 0 n a b w i j p (q + 1) o = lgB 1 n a b w i j p q o
   · intros; symm; rw [lgB]; simp
  | more k A B =>
   --> A : Rpr ξ η v z (P k) fun i j p q => lgB k n a b w i j p q o
   --> B : Rpr ξ η v z (P (k + 1)) fun i j p q => lgB (k + 1) n a b w i j p q o
   --> ⊢ Rpr ξ η v z (P (k + 2)) fun i j p q => lgB (k + 2) n a b w i j p q o
   refine ((B.s4.mul ((2*k+2*sm n+3)/(k+2))).add ((((A.s1.s1.mul (hh a b^2)).add (A.s1.s2.mul (2*hh a b*o))).add (A.s2.s2.mul (o^2))).mul (-(k+2*sm n+1)/(k+2)))).cg ?_ ?_
   --> ⊢ ∀ (x : Space), (2 * ↑k + 2 * ↑(sm n) + 3) / (↑k + 2) * (z x * P (k + 1) x) + -(↑k + 2 * ↑(sm n) + 1) / (↑k + 2) * (hh a b ^ 2 * (ξ x * (ξ x * P k x)) + 2 * hh a b * o * (η x * (ξ x * P k x)) + o ^ 2 * (η x * (η x * P k x))) = P (k + 2) x
   · intro x; simp only [P,Harmonic.raw,legendreFactor,h2,hr]; ring
   --> ⊢ ∀ (i j p q : ℕ), (2 * ↑k + 2 * ↑(sm n) + 3) / (↑k + 2) * lgB (k + 1) n a b w i j p (q + 1) o + -(↑k + 2 * ↑(sm n) + 1) / (↑k + 2) * (hh a b ^ 2 * lgB k n a b w (i + 1 + 1) j p q o + 2 * hh a b * o * lgB k n a b w (i + 1) (j + 1) p q o + o ^ 2 * lgB k n a b w i (j + 1 + 1) p q o) = lgB (k + 2) n a b w i j p q o
   · intros; symm; rw [lgB]; simp [add_assoc]; ring
 have R (k) : Rpr ξ η v z (fun x => ‖y x‖^k*P (sl n-sm n) x) (fun i j p q => rpB k n a b w i j p q o) := by
  induction k with
  --> ⊢ Rpr ξ η v z (fun x => ‖y x‖ ^ 0 * P (sl n - sm n) x) fun i j p q => rpB 0 n a b w i j p q o
  | zero => exact (L (sl n-sm n)).cg (by simp) (by intros; rw [rpB]; /-> ⊢ lgB (sl n - sm n) n a b w i✝ j✝ p✝ q✝ o = if 0 = 0 then lgB (sl n - sm n) n a b w i✝ j✝ p✝ q✝ o else hh a b * rpB (0 - 1) n a b w (i✝ + 1) j✝ p✝ q✝ o + o * rpB (0 - 1) n a b w i✝ (j✝ + 1) p✝ q✝ o -/ simp)
  | succ k A =>
   --> A : Rpr ξ η v z (fun x => ‖y x‖ ^ k * P (sl n - sm n) x) fun i j p q => rpB k n a b w i j p q o
   --> ⊢ Rpr ξ η v z (fun x => ‖y x‖ ^ (k + 1) * P (sl n - sm n) x) fun i j p q => rpB (k + 1) n a b w i j p q o
   refine ((A.s1.mul (hh a b)).add (A.s2.mul o)).cg ?_ ?_
   --> ⊢ ∀ (x : Space), hh a b * (ξ x * (‖y x‖ ^ k * P (sl n - sm n) x)) + o * (η x * (‖y x‖ ^ k * P (sl n - sm n) x)) = ‖y x‖ ^ (k + 1) * P (sl n - sm n) x
   · intro x; simp only [hr]; ring
   --> ⊢ ∀ (i j p q : ℕ), hh a b * rpB k n a b w (i + 1) j p q o + o * rpB k n a b w i (j + 1) p q o = rpB (k + 1) n a b w i j p q o
   · intros; symm; rw [rpB]; /-> ⊢ (if k + 1 = 0 then lgB (sl n - sm n) n a b w i✝ j✝ p✝ q✝ o else hh a b * rpB (k + 1 - 1) n a b w (i✝ + 1) j✝ p✝ q✝ o + o * rpB (k + 1 - 1) n a b w i✝ (j✝ + 1) p✝ q✝ o) = hh a b * rpB k n a b w (i✝ + 1) j✝ p✝ q✝ o + o * rpB k n a b w i✝ (j✝ + 1) p✝ q✝ o -/ simp
 refine ((Rpr.sum (fun k => (R k).mul (lc n k)) (sj n+1)).mul (nr n)).cg ?_ ?_
 --> ⊢ ∀ (x : Space), nr n * ∑ k ∈ range (sj n + 1), lc n k * (‖y x‖ ^ k * P (sl n - sm n) x) = f x * pol n (y x)
 · intro x; simp only [pol,P,mul_sum]; exact sum_congr rfl fun _ _ => by ring
 --> ⊢ ∀ (i j p q : ℕ), nr n * ∑ k ∈ range (sj n + 1), lc n k * rpB k n a b w i j p q o = stB n a b w i j p q o
 · intros; /-> ⊢ nr n * ∑ k ∈ range (sj n + 1), lc n k * rpB k n a b w i✝ j✝ p✝ q✝ o = stB n a b w i✝ j✝ p✝ q✝ o -/ simp [stB]
end
end
end

-- Module Two
section
noncomputable section
open QM Numerics Finset Real
lemma hh_pos {a b} (ha : a<5) (hb : b<5) (h : a≠b) : 0<hh a b := by
 unfold hh; refine div_pos (sqrt_pos.2 ?_) (by norm_num)
 --> ⊢ 0 < (nx b - nx a) ^ 2 + (ny b - ny a) ^ 2
 interval_cases a <;> interval_cases b <;> first | omega | norm_num [nx,ny]
lemma gm_ok {a b w n} (ha : a<5) (hb : b<5) (hw : w<91) (hn : n<91) :
 ∫ x,sturmian 2.2 (qq w) (x-nuc a)/‖x-nuc a‖*sturmian 2.2 (qq n) (x-nuc b)=gm a b w n := by
 by_cases e : a=b
 --> e : a = b
 · subst e
   --> hb : a < 5
   --> ⊢ ∫ (x : Space), sturmian 2.2 (qq w) (x - nuc a) / ‖x - nuc a‖ * sturmian 2.2 (qq n) (x - nuc a) = gm a a w n
   rw [integral_sub_right_eq_self (fun x => sturmian 2.2 (qq w) x/‖x‖*sturmian 2.2 (qq n) x),sturmian_orthonormal (by norm_num) (qq_ok w hw).1 (qq_ok n hn).1]
   --> ⊢ (if qq w = qq n then 1 else 0) = gm a a w n
   simp [gm,qq_inj w hw n hn]
 --> e : ¬a = b
 have H := hh_pos ha hb e
 --> H : 0 < hh a b
 have cs : cx a b^2+cy a b^2=1 := by
  have : (2*hh a b)^2=(nx b-nx a)^2+(ny b-ny a)^2 := by
   unfold hh; push_cast; /-> ⊢ (2 * (√((nx b - nx a) ^ 2 + (ny b - ny a) ^ 2) / 2)) ^ 2 = (nx b - nx a) ^ 2 + (ny b - ny a) ^ 2 -/ rw [mul_div_cancel₀ _ two_ne_zero,sq_sqrt (by positivity)]
  unfold cx cy; push_cast; rw [div_pow,div_pow,←add_div,←this]; /-> ⊢ (2 * hh a b) ^ 2 / (2 * hh a b) ^ 2 = 1 -/ field_simp
 let R : Space →ₗᵢ[ℝ] Space := {
  toFun := fun x => !₂[cx a b*x 2-cy a b*x 0,cy a b*x 2+cx a b*x 0,x 1]
  map_add' := by intro x y; ext k; /-> x y : Space;  k : Fin 3  ⊢ !₂[cx a b * (x + y).ofLp 2 - cy a b * (x + y).ofLp 0, cy a b * (x + y).ofLp 2 + cx a b * (x + y).ofLp 0, (x + y).ofLp 1].ofLp k = (!₂[cx a b * x.ofLp 2 - cy a b * x.ofLp 0, cy a b * x.ofLp 2 + cx a b * x.ofLp 0, x.ofLp 1] + !₂[cx a b * y.ofLp 2 - cy a b * y.ofLp 0, cy a b * y.ofLp 2 + cx a b * y.ofLp 0, y.ofLp 1]).ofLp k -/ fin_cases k <;> simp <;> ring
  map_smul' := by intro x y; ext k; /-> x : ℝ;  y : Space;  k : Fin 3  ⊢ !₂[cx a b * (x • y).ofLp 2 - cy a b * (x • y).ofLp 0, cy a b * (x • y).ofLp 2 + cx a b * (x • y).ofLp 0, (x • y).ofLp 1].ofLp k = ((RingHom.id ℝ) x • !₂[cx a b * y.ofLp 2 - cy a b * y.ofLp 0, cy a b * y.ofLp 2 + cx a b * y.ofLp 0, y.ofLp 1]).ofLp k -/ fin_cases k <;> simp <;> ring
  norm_map' := by intro x; rw [←sq_eq_sq₀ (norm_nonneg _) (norm_nonneg _),nsq,nsq]; simp; linear_combination (x 0^2+x 2^2)*cs }
 have Rx (x) : R x= !₂[cx a b*x 2-cy a b*x 0,cy a b*x 2+cx a b*x 0,x 1] := rfl
 have U (x : Space) : hh a b*xi (hh a b) x*et (hh a b) x=x 2 := by
  have : ‖x+hh a b • unit 2‖^2-‖x-hh a b • unit 2‖^2=4*hh a b*x 2 := by rw [nsq,nsq]; simp [unit]; /-> ⊢ (x.ofLp 2 + hh a b) ^ 2 - (x.ofLp 2 - hh a b) ^ 2 = 4 * hh a b * x.ofLp 2 -/ ring
  unfold xi et; field_simp; /-> ⊢ (‖x + hh a b • unit 2‖ + ‖x - hh a b • unit 2‖) * (‖x + hh a b • unit 2‖ - ‖x - hh a b • unit 2‖) = hh a b * 2 ^ 2 * x.ofLp 2 -/ linarith
 have A := stA_ok (w:=0) (o:=hh a b) (y:=fun x => R (x+hh a b • unit 2)) (mo_ok a b H) w hw
  (by intro x; rw [U,Rx]; apply Complex.ext <;> simp [unit,-mul_eq_mul_left_iff] <;> ring) (by intro x; rw [Rx]; simp [unit]) (by intro x; rw [R.norm_map,xi,et]; /-> x : Space  ⊢ ‖x + hh a b • unit 2‖ = hh a b * ((‖x + hh a b • unit 2‖ + ‖x - hh a b • unit 2‖) / (2 * hh a b)) + hh a b * ((‖x + hh a b • unit 2‖ - ‖x - hh a b • unit 2‖) / (2 * hh a b)) -/ field)
 --> A : Rpr (xi (hh a b)) (et (hh a b)) (fun x => x.ofLp 0) (fun x => x.ofLp 1) (fun x => wt (hh a b) x * pol w (R (x + hh a b • unit 2))) fun i j p q => stA w a b 0 i j p q (hh a b)
 have B := stB_ok (a:=a) (b:=b) (w:=w) (o:= -hh a b) (y:=fun x => R (x-hh a b • unit 2)) (A.cg (fun _ => rfl) (by simp [tt,e])) n hn
  (by intro x; rw [U,Rx]; apply Complex.ext <;> simp [unit,-mul_eq_mul_left_iff] <;> ring) (by intro x; rw [Rx]; simp [unit]) (by intro x; rw [R.norm_map,xi,et]; /-> x : Space  ⊢ ‖x - hh a b • unit 2‖ = hh a b * ((‖x + hh a b • unit 2‖ + ‖x - hh a b • unit 2‖) / (2 * hh a b)) + -hh a b * ((‖x + hh a b • unit 2‖ - ‖x - hh a b • unit 2‖) / (2 * hh a b)) -/ field)
 --> B : Rpr (xi (hh a b)) (et (hh a b)) (fun x => x.ofLp 0) (fun x => x.ofLp 1) (fun x => wt (hh a b) x * pol w (R (x + hh a b • unit 2)) * pol n (R (x - hh a b • unit 2))) fun i j p q => stB n a b w i j p q (-hh a b)
 rw [gm,if_neg e]; refine Eq.trans ?_ (B 0 0 0 0).2
 --> ⊢ … = ∫ (x : Space), (fun x => (fun x => wt (hh a b) x * pol w (R (x + hh a b • unit 2)) * pol n (R (x - hh a b • unit 2))) x * (xi (hh a b) x ^ 0 * et (hh a b) x ^ 0 * (fun x => x.ofLp 0) x ^ 0 * (fun x => x.ofLp 1) x ^ 0)) x
 let Q := R.toLinearIsometryEquiv rfl
 rw [←integral_add_right_eq_self _ (nuc a+R (hh a b • unit 2)),←Q.measurePreserving.integral_comp Q.toHomeomorph.measurableEmbedding]
 --> ⊢ ∫ (x : Space), sturmian 2.2 (qq w) (Q x + (nuc a + R (hh a b • unit 2)) - nuc a) / ‖Q x + (nuc a + R (hh a b • unit 2)) - nuc a‖ * sturmian 2.2 (qq n) (Q x + (nuc a + R (hh a b • unit 2)) - nuc b) ∂volume = …
 congr 1; ext x
 --> x : Space
 --> ⊢ sturmian 2.2 (qq w) (Q x + (nuc a + R (hh a b • unit 2)) - nuc a) / ‖Q x + (nuc a + R (hh a b • unit 2)) - nuc a‖ * sturmian 2.2 (qq n) (Q x + (nuc a + R (hh a b • unit 2)) - nuc b) = (fun x => (fun x => wt (hh a b) x * pol w (R (x + hh a b • unit 2)) * pol n (R (x - hh a b • unit 2))) x * (xi (hh a b) x ^ 0 * et (hh a b) x ^ 0 * (fun x => x.ofLp 0) x ^ 0 * (fun x => x.ofLp 1) x ^ 0)) x
 have q : Q x=R x := rfl
 have p1 : Q x+(nuc a+R (hh a b • unit 2))-nuc a=R (x+hh a b • unit 2) := by rw [q,R.map_add]; /-> ⊢ R x + (nuc a + R (hh a b • unit 2)) - nuc a = R x + R (hh a b • unit 2) -/ abel
 have p2 : Q x+(nuc a+R (hh a b • unit 2))-nuc b=R (x-hh a b • unit 2) := by
  simp only [q,Rx]; ext k; /-> k : Fin 3  ⊢ (long) -/ fin_cases k <;> simp [unit,nuc,cx,cy] <;> field
 have p3 : -(4.4*hh a b)*xi (hh a b) x= -2.2*‖x+hh a b • unit 2‖+ -2.2*‖x-hh a b • unit 2‖ := by unfold xi; /-> ⊢ -(4.4 * hh a b) * ((‖x + hh a b • unit 2‖ + ‖x - hh a b • unit 2‖) / (2 * hh a b)) = … -/ field
 simp only [p1,p2,pol_ok hw,pol_ok hn,R.norm_map,wt,p3,exp_add]; /-> ⊢ pol w (R (x + hh a b • unit 2)) * rexp (-2.2 * ‖x + hh a b • unit 2‖) / ‖x + hh a b • unit 2‖ * (pol n (R (x - hh a b • unit 2)) * rexp (-2.2 * ‖x - hh a b • unit 2‖)) = rexp (-2.2 * ‖x + hh a b • unit 2‖) * rexp (-2.2 * ‖x - hh a b • unit 2‖) / ‖x + hh a b • unit 2‖ * pol w (R (x + hh a b • unit 2)) * pol n (R (x - hh a b • unit 2)) * (… * x.ofLp 0 ^ 0 * x.ofLp 1 ^ 0) -/ ring
end
end

-- Module Eig
section
noncomputable section
open QM Numerics Finset Real
lemma radlap (F : ℝ → ℝ) (hF : ContDiff ℝ (⊤:ℕ∞) F) {l : ℕ} {m : ℤ} (hm : m ∈ Icc (-l:ℤ) l) {x : Space} (hx : x≠0) :
 lap (fun y => F ‖y‖*solidHarmonic l m y) x=(deriv (deriv F) ‖x‖+2*(l+1)/‖x‖*deriv F ‖x‖)*solidHarmonic l m x := by
 have F2 : ContDiff ℝ 2 F := contDiff_infty.1 hF 2
 have A := lap_of_distance hx F2.contDiffAt
 --> A : lap (fun x => F ‖x - 0‖) x = deriv (deriv F) ‖x - 0‖ + 2 / ‖x - 0‖ * deriv F ‖x - 0‖
 simp only [sub_zero] at A
 --> A : lap (fun x => F ‖x‖) x = deriv (deriv F) ‖x‖ + 2 / ‖x‖ * deriv F ‖x‖
 have B := lap_solidHarmonic l m x
 --> B : lap (solidHarmonic l m) x = 0
 have C := pd_solidHarmonic hm x
 --> C : ∑ k, x.ofLp k * pd (unit k) (solidHarmonic l m) x = ↑l * solidHarmonic l m x
 have D (k) : pd (unit k) (fun y : Space => F ‖y‖) x=deriv F ‖x‖*(x k/‖x‖) := by
  rw [pd_comp (f:=fun y : Space => ‖y‖) (F2.differentiable (by simp) _).hasDerivAt (differentiableAt_id.norm ℝ hx)]
  --> ⊢ deriv F ‖x‖ * pd (unit k) (fun y => ‖y‖) x = deriv F ‖x‖ * (x.ofLp k / ‖x‖)
  congr 1; /-> ⊢ pd (unit k) (fun y => ‖y‖) x = x.ofLp k / ‖x‖ -/ simpa using pd_norm k hx
 have f2 (y : Space) (h : y≠0) : ContDiffAt ℝ 2 (fun y : Space => F ‖y‖) y := F2.contDiffAt.comp y (contDiffAt_norm ℝ h)
 have g2 : ContDiff ℝ 2 (solidHarmonic l m) := contDiff_infty.1 (contDiff_solidHarmonic l m) 2
 set f := fun y : Space => F ‖y‖
 generalize solidHarmonic l m=g at *
 --> g : Space → ℝ;  B : lap g x = 0;  C : ∑ k, x.ofLp k * pd (unit k) g x = ↑l * g x;  g2 : ContDiff ℝ 2 g
 --> ⊢ lap (fun y => F ‖y‖ * g y) x = (deriv (deriv F) ‖x‖ + 2 * (↑l + 1) / ‖x‖ * deriv F ‖x‖) * g x
 have d {u : Space → ℝ} (h : ContDiffAt ℝ 2 u x) (v) : DifferentiableAt ℝ (pd v u) x :=
  ((h.fderiv_right (m:=1) (by norm_num)).differentiableAt (by simp)).clm_apply (differentiableAt_const v)
 have f1 (y h) := (f2 y h).differentiableAt (by simp)
 --> f1 : ∀ (y : Space), y ≠ 0 → DifferentiableAt ℝ f y
 have g1 := g2.differentiable (by simp)
 --> g1 : Differentiable ℝ g
 have E (v) : pd v (pd v (fun y => f y*g y)) x=pd v (pd v f) x*g x+2*pd v f x*pd v g x+f x*pd v (pd v g) x := by
  have : pd v (fun y => f y*g y)=ᶠ[nhds x] fun y => pd v f y*g y+f y*pd v g y := (eventually_ne_nhds hx).mono fun y h => pd_mul (f1 y h) (g1 y)
  have a := d (f2 x hx) v
  --> a : DifferentiableAt ℝ (pd v f) x
  have b := d g2.contDiffAt v
  --> b : DifferentiableAt ℝ (pd v g) x
  rw [pd,this.fderiv_eq,←pd,pd_add (a.fun_mul (g1 x)) ((f1 x hx).fun_mul b),pd_mul a (g1 x),pd_mul (f1 x hx) b]; /-> ⊢ pd v (pd v f) x * g x + pd v f x * pd v g x + (pd v f x * pd v g x + f x * pd v (pd v g) x) = … -/ ring
 change lap (fun y => f y*g y) x=_
 --> ⊢ lap (fun y => f y * g y) x = (deriv (deriv F) ‖x‖ + 2 * (↑l + 1) / ‖x‖ * deriv F ‖x‖) * g x
 simp only [lap,E,D,Fin.sum_univ_three] at A B C ⊢
 --> A : pd (unit 0) (pd (unit 0) f) x + pd (unit 1) (pd (unit 1) f) x + pd (unit 2) (pd (unit 2) f) x = …
 --> B : pd (unit 0) (pd (unit 0) g) x + pd (unit 1) (pd (unit 1) g) x + pd (unit 2) (pd (unit 2) g) x = 0
 --> C : x.ofLp 0 * pd (unit 0) g x + x.ofLp 1 * pd (unit 1) g x + x.ofLp 2 * pd (unit 2) g x = ↑l * g x
 --> ⊢ pd (unit 0) (pd (unit 0) f) x * g x + 2 * (deriv F ‖x‖ * (x.ofLp 0 / ‖x‖)) * pd (unit 0) g x + f x * pd (unit 0) (pd (unit 0) g) x + (pd (unit 1) (pd (unit 1) f) x * g x + 2 * (deriv F ‖x‖ * (x.ofLp 1 / ‖x‖)) * pd (unit 1) g x + f x * pd (unit 1) (pd (unit 1) g) x) + (pd (unit 2) (pd (unit 2) f) x * g x + 2 * (deriv F ‖x‖ * (x.ofLp 2 / ‖x‖)) * pd (unit 2) g x + f x * pd (unit 2) (pd (unit 2) g) x) = …
 linear_combination g x*A+f x*B+2*deriv F ‖x‖/‖x‖*C
def pe (p : Polynomial ℝ) (r : ℝ) := p.eval (4.4*r)*exp (-2.2*r)
lemma pe_d (p) : deriv (pe p)=pe (Polynomial.C 4.4*p.derivative-Polynomial.C 2.2*p) := by
 ext r
 --> r : ℝ  ⊢ deriv (pe p) r = pe (Polynomial.C 4.4 * Polynomial.derivative p - Polynomial.C 2.2 * p) r
 refine (((p.hasDerivAt _).comp r ((hasDerivAt_id' r).const_mul 4.4)).mul ((hasDerivAt_id' r).const_mul (-2.2)).exp).deriv.trans ?_
 --> ⊢ Polynomial.eval (4.4 * r) (Polynomial.derivative p) * (4.4 * 1) * rexp (-2.2 * r) + ((fun x => Polynomial.eval x p) ∘ fun y => 4.4 * y) r * (rexp (-2.2 * r) * (-2.2 * 1)) = …
 simp [pe]; /-> ⊢ … * 4.4 * rexp (-(2.2 * r)) + -(Polynomial.eval (4.4 * r) p * (rexp (-(2.2 * r)) * 2.2)) = (4.4 * Polynomial.eval (4.4 * r) (Polynomial.derivative p) - 2.2 * Polynomial.eval (4.4 * r) p) * rexp (-(2.2 * r)) -/ ring
lemma pe_s (p) : ContDiff ℝ (⊤:ℕ∞) (pe p) := by
 unfold pe; simp only [Polynomial.eval_eq_sum_range]; /-> ⊢ ContDiff ℝ ↑⊤ fun r => (∑ i ∈ range (p.natDegree + 1), p.coeff i * (4.4 * r) ^ i) * rexp (-2.2 * r) -/ fun_prop
lemma st_tr {q} (h : q ∈ hydrogenShells 6) (c : Space) : Trial (fun x => sturmian 2.2 q (x-c)) :=
 (trial_sturmian (by norm_num) h).comp (by fun_prop)
lemma st_eig {q} (h : q ∈ hydrogenShells 6) (c : Space) {f} (hf : Trial f) :
 form₁ (fun _ => 2.42) (fun x => sturmian 2.2 q (x-c)) f=2.2*(q.2.2+q.1+1)*∫ x,sturmian 2.2 q (x-c)/‖x-c‖*f x := by
 have T := st_tr h c
 --> T : Trial fun x => sturmian 2.2 q (x - c)
 have hm := Hydrogen.valid h
 --> hm : q.2.1 ∈ Icc (-↑q.1) ↑q.1
 obtain ⟨l,m,j⟩ := q
 --> l : ℕ;  m : ℤ;  j : ℕ;  h : (l, m, j) ∈ hydrogenShells 6
 --> T : Trial fun x => sturmian 2.2 (l, m, j) (x - c)
 --> hm : (l, m, j).2.1 ∈ Icc (-↑(l, m, j).1) ↑(l, m, j).1
 --> ⊢ form₁ (fun x => 2.42) (fun x => sturmian 2.2 (l, m, j) (x - c)) f = 2.2 * (↑(l, m, j).2.2 + ↑(l, m, j).1 + 1) * ∫ (x : Space), sturmian 2.2 (l, m, j) (x - c) / ‖x - c‖ * f x
 obtain ⟨K,e⟩ : ∃ K : ℝ,sturmian 2.2 (l,m,j)=fun x => K*(pe (Radial.poly j (2*l+1)) ‖x‖*solidHarmonic l m x) := by
  use (2*2.2)^(l+1)*√(j.factorial/(j+2*l+1).factorial)
  --> ⊢ sturmian 2.2 (l, m, j) = fun x => (2 * 2.2) ^ (l + 1) * √(↑j.factorial / ↑(j + 2 * l + 1).factorial) * …
  ext x; rw [sturmian_eq hm,Radial.laguerre_eq,pe,show (2*2.2:ℝ)=4.4 by norm_num]; /-> x : Space  ⊢ 4.4 ^ ((l, m, j).1 + 1) * √(↑j.factorial / ↑(j + 2 * (l, m, j).1 + 1).factorial) * Polynomial.eval (4.4 * ‖x‖) (Radial.poly j (2 * (l, m, j).1 + 1)) * solidHarmonic (l, m, j).1 (l, m, j).2.1 x * rexp (-2.2 * ‖x‖) = 4.4 ^ (l + 1) * … * (Polynomial.eval (4.4 * ‖x‖) (Radial.poly j (2 * l + 1)) * rexp (-2.2 * ‖x‖) * solidHarmonic l m x) -/ ring
 rw [←integral_const_mul]; simp only [←mul_assoc]
 --> ⊢ … = ∫ (a : Space), 2.2 * (↑j + ↑l + 1) * (sturmian 2.2 (l, m, j) (a - c) / ‖a - c‖) * f a
 have W (u : Space → ℝ) (hu : Trial u) (k : ℝ) : Weight (fun x => k*(u x/‖x-c‖)) := by fun_prop
 refine green₁ [c] (by fun_prop) T hf (W _ T _) ?_ ?_ <;> intro x hx <;> have n : x-c≠0 := by simpa [sub_eq_zero] using hx
 --> x : Space;  hx : x ∉ [c];  n : x - c ≠ 0
 --> ⊢ ContDiffAt ℝ 2 (fun x => sturmian 2.2 (l, m, j) (x - c)) x
 · have a : ContDiff ℝ 2 (pe (Radial.poly j (2*l+1))) := contDiff_infty.1 (pe_s _) 2
   have b : ContDiff ℝ 2 (solidHarmonic l m) := contDiff_infty.1 (contDiff_solidHarmonic l m) 2
   have d : ContDiffAt ℝ 2 (fun x => x-c) x := by fun_prop
   rw [e]; /-> ⊢ ContDiffAt ℝ 2 (fun x => (fun x => K * (pe (Radial.poly j (2 * l + 1)) ‖x‖ * solidHarmonic l m x)) (x - c)) x -/ exact contDiffAt_const.mul ((a.contDiffAt.comp x (d.norm ℝ n)).mul (b.contDiffAt.comp x d))
 --> x : Space;  hx : x ∉ [c];  n : x - c ≠ 0
 --> ⊢ -lap … x / 2 + 2.42 * sturmian 2.2 (l, m, j) (x - c) = 2.2 * (↑j + ↑l + 1) * (sturmian 2.2 (l, m, j) (x - c) / ‖x - c‖)
 · have L (u : Space → ℝ) : lap (fun x => u (x-c)) x=lap u (x-c) := by
    have this (v : Space) : pd v (fun x => u (x-c))=fun x => pd v u (x-c) := funext fun _ => pd_translate c
    simp only [lap,this,pd_translate]
   rw [L,e,Harmonic.lap_const_mul,radlap _ (pe_s _) hm n,pe_d,pe_d]
   have r := norm_ne_zero_iff.2 n
   --> r : ‖x - c‖ ≠ 0  ⊢ (long)
   have O := Radial.ode j (2*l+1) (4.4*‖x-c‖)
   --> O : 4.4 * ‖x - c‖ * Polynomial.eval (4.4 * ‖x - c‖) (Polynomial.derivative (Polynomial.derivative (Radial.poly j (2 * l + 1)))) + (↑(2 * l + 1) + 1 - 4.4 * ‖x - c‖) * Polynomial.eval (4.4 * ‖x - c‖) (Polynomial.derivative (Radial.poly j (2 * l + 1))) + ↑j * Polynomial.eval (4.4 * ‖x - c‖) (Radial.poly j (2 * l + 1)) = 0
   --> ⊢ (long)
   simp [pe] at O ⊢
   --> O : … + (2 * ↑l + 1 + 1 - 4.4 * ‖x - c‖) * … + … = 0  ⊢ (long)
   generalize ‖x-c‖=s at *
   --> s : ℝ;  r : s ≠ 0
   --> O : 4.4 * s * Polynomial.eval (4.4 * s) … + (2 * ↑l + 1 + 1 - 4.4 * s) * Polynomial.eval (4.4 * s) … + ↑j * Polynomial.eval (4.4 * s) (Radial.poly j (2 * l + 1)) = 0
   --> ⊢ (long)
   grind
end
end

-- Module Gap
section
noncomputable section
open QM Numerics Finset Real
def SS (i : ℕ) (x : Space) := sturmian 2.2 (qq (i%91)) (x-nuc (i/91))
def el (i : ℕ) (f : Space → ℝ) := ∫ x,SS i x/‖x-nuc (i/91)‖*f x
lemma qmod (i) : qq (i%91) ∈ hydrogenShells 6 := (qq_ok _ (by omega)).1
lemma SS_tr (i) : Trial (SS i) := st_tr (qmod i) _
lemma Bpos {c : ℝ} (h : 0≤c) (f) : 0≤form₁ (fun _ => c) f f := integral_nonneg fun x => by simp only [←sq]; /-> ⊢ 0 x ≤ ∑ x_1, pd (unit x_1) f x ^ 2 / 2 + c * f x ^ 2 -/ positivity
lemma gap (F : NG.Facts) (hg : gam<0.5) : ∃ z,Trial z ∧ ∀ f,Trial f → form₁ (fun _ => 2.42) z f=0 → ∑ a ∈ range 5,Wa a f f ≤ (1-gam)*(Kin f f+2.42*Ov f f) := by
 have tr := SS_tr
 --> tr : ∀ (i : ℕ), Trial (SS i)
 have V : Weight (fun _ : Space => (2.42:ℝ)) := by fun_prop
 --> V : Weight fun x => 2.42
 have k0 (i) : kk i≠0 := by unfold kk; /-> ⊢ 2.2 * (↑(sj (i % 91)) + ↑(sl (i % 91)) + 1) ≠ 0 -/ positivity
 have E (i) {f} (hf : Trial f) : form₁ (fun _ => 2.42) (SS i) f=kk i*el i f := (st_eig (qmod i) _ hf).trans (by simp [kk,el,SS,qq])
 --> E : ∀ (i : ℕ) {f : Space → ℝ}, Trial f → form₁ (fun x => 2.42) (SS i) f = kk i * el i f
 let H := fun (c : ℕ → ℝ) x => ∑ i ∈ range 455,c i/kk i*SS i x
 have Ht (c) : Trial (H c) := by unfold H; /-> ⊢ Trial fun x => ∑ i ∈ range 455, c i / kk i * SS i x -/ fun_prop
 have HE (c) {f} (hf : Trial f) : form₁ (fun _ => 2.42) (H c) f=∑ i ∈ range 455,c i*el i f := by
  have := form₁_sum_sum V (range 455) (range 1) (fun i => c i/kk i) (fun _ => 1) (fun i _ => tr i) (fun _ _ => hf)
  --> this : (form₁ (fun x => 2.42) (fun x => ∑ i ∈ range 455, c i / kk i * SS i x) fun x => ∑ j ∈ range 1, 1 * f x) = ∑ i ∈ range 455, ∑ j ∈ range 1, c i / kk i * form₁ (fun x => 2.42) (SS i) f * 1
  simp only [sum_range_one,one_mul,mul_one,E _ hf] at this
  --> this : (form₁ (fun x => 2.42) … fun x => f x) = ∑ x ∈ range 455, c x / kk x * (kk x * el x f)
  exact this.trans (sum_congr rfl fun i _ => by have := k0 i; /-> i : ℕ;  x✝ : i ∈ range 455;  this : kk i ≠ 0  ⊢ c i / kk i * (kk i * el i f) = c i * el i f -/ field)
 --> HE : ∀ (c : ℕ → ℝ) {f : Space → ℝ}, Trial f → form₁ (fun x => 2.42) (H c) f = ∑ i ∈ range 455, c i * el i f
 refine ⟨H zz,Ht _,fun f hf z => ?_⟩
 --> f : Space → ℝ;  hf : Trial f;  z : form₁ (fun x => 2.42) (H zz) f = 0
 rw [HE _ hf] at z
 --> z : ∑ i ∈ range 455, zz i * el i f = 0
 let c := fun i => ww i*el i f
 let s := ∑ i ∈ range 455,c i*el i f
 have A : form₁ (fun _ => 2.42) (H c) (H c)≤(10.4-15.4*gam)*s := by
  have P := F.1 (fun i => el i f)
  --> P : 0 ≤ ∑ i ∈ range 455, ∑ j ∈ range 455, el i f * (fun i j => (if i = j then (10.4 - 15.4 * gam) * ww i else 0) + zz i * zz j - ww i * gm (i / 91) (j / 91) (i % 91) (j % 91) * (ww j / kk j)) i j * el j f
  rw [form₁_sum_sum V _ _ _ _ (fun i _ => tr i) (fun i _ => tr i)]
  --> ⊢ ∑ i ∈ range 455, ∑ j ∈ range 455, c i / kk i * form₁ (fun x => 2.42) (SS i) (SS j) * (c j / kk j) ≤ (10.4 - 15.4 * gam) * s
  rw [←sub_nonneg,mul_sum,←sum_sub_distrib]
  --> ⊢ 0 ≤ ∑ x ∈ range 455, ((10.4 - 15.4 * gam) * (c x * el x f) - ∑ j ∈ range 455, c x / kk x * form₁ (fun x => 2.42) (SS x) (SS j) * (c j / kk j))
  refine P.trans_eq (sum_congr rfl fun i hi => ?_)
  --> i : ℕ;  hi : i ∈ range 455
  --> ⊢ ∑ j ∈ range 455, el i f * (fun i j => (if i = j then (10.4 - 15.4 * gam) * ww i else 0) + zz i * zz j - ww i * gm (i / 91) (j / 91) (i % 91) (j % 91) * (ww j / kk j)) i j * el j f = (10.4 - 15.4 * gam) * (c i * el i f) - ∑ j ∈ range 455, c i / kk i * form₁ (fun x => 2.42) (SS i) (SS j) * (c j / kk j)
  trans ∑ j ∈ range 455,((if i=j then (10.4-15.4*gam)*(c i*el j f) else 0)+el i f*zz i*(zz j*el j f)-c i/kk i*form₁ (fun _ => 2.42) (SS i) (SS j)*(c j/kk j))
  --> ⊢ … = ∑ j ∈ range 455, ((if i = j then (10.4 - 15.4 * gam) * (c i * el j f) else 0) + el i f * zz i * (zz j * el j f) - …)
  · refine sum_congr rfl fun j hj => ?_
    --> j : ℕ;  hj : j ∈ range 455
    --> ⊢ el i f * (fun i j => (if i = j then (10.4 - 15.4 * gam) * ww i else 0) + zz i * zz j - ww i * gm (i / 91) (j / 91) (i % 91) (j % 91) * (ww j / kk j)) i j * el j f = (if i = j then (10.4 - 15.4 * gam) * (c i * el j f) else 0) + el i f * zz i * (zz j * el j f) - c i / kk i * form₁ (fun x => 2.42) (SS i) (SS j) * (c j / kk j)
    rw [mem_range] at hi hj
    --> hi : i < 455;  hj : j < 455
    have : el i (SS j)=gm (i/91) (j/91) (i%91) (j%91) := gm_ok (by omega) (by omega) (by omega) (by omega)
    rw [E i (tr j),this]; have := k0 i; have := k0 j
    --> this✝ : kk i ≠ 0;  this : kk j ≠ 0
    --> ⊢ … = … - c i / kk i * (kk i * gm (i / 91) (j / 91) (i % 91) (j % 91)) * (c j / kk j)
    simp only [c]; /-> ⊢ el i f * (… - …) * el j f = (if i = j then (10.4 - 15.4 * gam) * (ww i * el i f * el j f) else 0) + el i f * zz i * (zz j * el j f) - ww i * el i f / kk i * … * (ww j * el j f / kk j) -/ split_ifs <;> push_cast <;> field
  --> ⊢ ∑ j ∈ range 455, ((if i = j then (10.4 - 15.4 * gam) * (c i * el j f) else 0) + el i f * zz i * (zz j * el j f) - …) = (10.4 - 15.4 * gam) * (c i * el i f) - ∑ j ∈ range 455, c i / kk i * form₁ (fun x => 2.42) (SS i) (SS j) * (c j / kk j)
  · rw [sum_sub_distrib,sum_add_distrib,←mul_sum,z,sum_ite_eq,if_pos hi,mul_zero,add_zero]
 --> A : form₁ (fun x => 2.42) (H c) (H c) ≤ (10.4 - 15.4 * gam) * s
 have B : s≤(10.4-15.4*gam)*(Kin f f+2.42*Ov f f) := by
  have P := Bpos (c:=2.42) (by norm_num) (fun x => (-1)*H c x+(10.4-15.4*gam)*f x)
  --> P : 0 ≤ form₁ (fun x => 2.42) (fun x => -1 * H c x + (10.4 - 15.4 * gam) * f x) fun x => -1 * H c x + (10.4 - 15.4 * gam) * f x
  rw [fexp V (Ht c) hf,show form₁ _ (H c) f=s from HE c hf,fsplit V hf hf,potc] at P
  --> P : 0 ≤ (-1) ^ 2 * form₁ (fun x => 2.42) (H c) (H c) + 2 * -1 * (10.4 - 15.4 * gam) * s + (10.4 - 15.4 * gam) ^ 2 * (Kin f f + 2.42 * Ov f f)
  apply le_of_mul_le_mul_left (a:=10.4-15.4*gam) _ (by linarith)
  --> ⊢ (10.4 - 15.4 * gam) * s ≤ (10.4 - 15.4 * gam) * ((10.4 - 15.4 * gam) * (Kin f f + 2.42 * Ov f f))
  linarith
 have C (a) : 15.4*Wa a f f≤Kin f f+2.42*Ov f f+∑ n ∈ range 91,2.2*(6-(sl n:ℝ)-sj n)*(∫ x,sturmian 2.2 (qq n) (x-nuc a)/‖x-nuc a‖*f x)^2 := by
  have W (u : Space → ℝ) (hu : Trial u) : Weight (fun x => u x/‖x-nuc a‖) := by fun_prop
  have P := hf.le_form₁ (by fun_prop) (fun q h => W _ (st_tr h (nuc a))) (fun g h => sturmian_shells (κ:=2.2) (by norm_num) (nuc a) 6 h)
  --> P : (-(2.2 ^ 2 / 2) * ∫ (x : Space), f x ^ 2) - ∑ a_1 ∈ hydrogenShells 6, 2.2 * (↑6 - ↑a_1.1 - ↑a_1.2.2) * (∫ (x : Space), sturmian 2.2 a_1 (x - nuc a) / ‖x - nuc a‖ * f x) ^ 2 ≤ form₁ (fun x => -(2.2 * (↑6 + 1)) / ‖x - nuc a‖) f f
  have Q (k : ℝ) : Pot (fun x => k/‖x-nuc a‖) f f=k*Wa a f f := by
   simp only [Wa,Pot,←integral_const_mul]; congr 1; ext x; /-> x : Space  ⊢ k / ‖x - nuc a‖ * (f x * f x) = k * (1 / ‖x - nuc a‖ * (f x * f x)) -/ ring
  rw [fsplit (by fun_prop) hf hf,Q,qq_im,sum_image (fun n hn m hm => (qq_inj n (by simpa using hn) m (by simpa using hm)).1)] at P
  --> P : … - ∑ x ∈ range 91, 2.2 * (↑6 - ↑(qq x).1 - ↑(qq x).2.2) * (∫ (x_1 : Space), sturmian 2.2 (qq x) (x_1 - nuc a) / ‖x_1 - nuc a‖ * f x_1) ^ 2 ≤ Kin f f + -(2.2 * (↑6 + 1)) * Wa a f f
  simp only [show ∀ n,(qq n).1=sl n from fun _ => rfl,show ∀ n,(qq n).2.2=sj n from fun _ => rfl,Nat.cast_ofNat] at P
  --> P : … - ∑ x ∈ range 91, 2.2 * (6 - ↑(sl x) - ↑(sj x)) * … ≤ Kin f f + -(2.2 * (6 + 1)) * Wa a f f
  rw [show (∫ x,f x^2)=Ov f f by simp [Ov,sq]] at P
  --> P : -(2.2 ^ 2 / 2) * Ov f f - … ≤ …
  linarith
 have D := sum_le_sum (s:=range 5) fun a _ => C a
 --> D : ∑ i ∈ range 5, 15.4 * Wa i f f ≤ ∑ i ∈ range 5, (Kin f f + 2.42 * Ov f f + ∑ n ∈ range 91, 2.2 * (6 - ↑(sl n) - ↑(sj n)) * (∫ (x : Space), sturmian 2.2 (qq n) (x - nuc i) / ‖x - nuc i‖ * f x) ^ 2)
 rw [sum_add_distrib,←sum_range_div_mod,←mul_sum,sum_const,card_range,nsmul_eq_mul,sum_congr (s₁:=range (5*91)) (s₂:=range 455) (g:=fun i => c i*el i f) rfl (by intro i _; simp only [c,ww,el,SS]; push_cast; ring)] at D
 --> D : 15.4 * ∑ i ∈ range 5, Wa i f f ≤ ↑5 * (Kin f f + 2.42 * Ov f f) + ∑ i ∈ range 455, c i * el i f
 change _≤_+s at D
 --> D : 15.4 * ∑ i ∈ range 5, Wa i f f ≤ ↑5 * (Kin f f + 2.42 * Ov f f) + s
 push_cast at D; /-> D : 15.4 * ∑ i ∈ range 5, Wa i f f ≤ 5 * (Kin f f + 2.42 * Ov f f) + s -/ linarith
end
end

-- Module Fi
section
noncomputable section
open QM Numerics Finset Real
def cmb (c : ℕ → ℝ) (x : Space) := ∑ i ∈ range nn,c i*gg i x
def S2 (f : ℕ → ℕ → ℝ) := ∑ i ∈ range nn,∑ j ∈ range nn,f i j
lemma S2a (f g) : S2 f+S2 g=S2 fun i j => f i j+g i j := by simp [S2,sum_add_distrib]
lemma S2s (f g) : S2 f-S2 g=S2 fun i j => f i j-g i j := by simp [S2]
lemma S2m (c f) : c*S2 f=S2 fun i j => c*f i j := by simp [S2,mul_sum]
lemma S2d (c f) : S2 f/c=S2 fun i j => f i j/c := by simp [S2,sum_div]
lemma S2t (f g : ℕ → ℕ → ℝ) (h : ∀ i<nn,∀ j<nn,f i j+f j i=2*g i j) : S2 f=∑ i ∈ range nn,(g i i+2*∑ j ∈ range i,g i j) := by
 unfold S2; generalize nn=n at *
 --> n : ℕ;  h : ∀ i < n, ∀ j < n, f i j + f j i = 2 * g i j
 --> ⊢ ∑ i ∈ range n, ∑ j ∈ range n, f i j = ∑ i ∈ range n, (g i i + 2 * ∑ j ∈ range i, g i j)
 induction n with
 --> h : ∀ i < 0, ∀ j < 0, f i j + f j i = 2 * g i j
 --> ⊢ ∑ i ∈ range 0, ∑ j ∈ range 0, f i j = ∑ i ∈ range 0, (g i i + 2 * ∑ j ∈ range i, g i j)
 | zero => simp
 | succ n A =>
  --> A : (∀ i < n, ∀ j < n, f i j + f j i = 2 * g i j) → ∑ i ∈ range n, ∑ j ∈ range n, f i j = ∑ i ∈ range n, (g i i + 2 * ∑ j ∈ range i, g i j)
  --> h : ∀ i < n + 1, ∀ j < n + 1, f i j + f j i = 2 * g i j
  --> ⊢ ∑ i ∈ range (n + 1), ∑ j ∈ range (n + 1), f i j = ∑ i ∈ range (n + 1), (g i i + 2 * ∑ j ∈ range i, g i j)
  have a := A fun i _ j _ => h i (by omega) j (by omega)
  --> a : ∑ i ∈ range n, ∑ j ∈ range n, f i j = ∑ i ∈ range n, (g i i + 2 * ∑ j ∈ range i, g i j)
  have b := sum_congr (s₁:=range n) rfl fun j hj => h n (by omega) j (by grind)
  --> b : ∑ j ∈ range n, (f n j + f j n) = ∑ j ∈ range n, 2 * g n j
  simp only [sum_range_succ,sum_add_distrib,←mul_sum] at a b ⊢
  --> a : ∑ i ∈ range n, ∑ j ∈ range n, f i j = ∑ x ∈ range n, g x x + 2 * ∑ i ∈ range n, ∑ j ∈ range i, g i j
  --> b : ∑ x ∈ range n, f n x + ∑ x ∈ range n, f x n = 2 * ∑ i ∈ range n, g n i
  --> ⊢ ∑ x ∈ range n, ∑ j ∈ range n, f x j + ∑ j ∈ range n, f n j + (∑ x ∈ range n, f x n + f n n) = ∑ x ∈ range n, g x x + g n n + 2 * (∑ i ∈ range n, ∑ j ∈ range i, g i j + ∑ j ∈ range n, g n j)
  linarith [h n (by omega) n (by omega)]
lemma rep_ok : nuclearRepulsion nuclei=rep := by
 have e : nuclei=(List.range 5).map fun a => (1,nuc a) := by simp [nuclei,List.range_succ,nuc,nx,ny]
 have d (a b) : 2*hh a b=‖nuc a-nuc b‖ := by
  rw [norm_sub_rev,←sqrt_sq (norm_nonneg _),nsq]; simp [hh,nuc]; /-> ⊢ 2 * (√((nx b - nx a) ^ 2 + (ny b - ny a) ^ 2) / 2) = √((nx b - nx a) ^ 2 + (ny b - ny a) ^ 2) -/ ring
 rw [e,rep]; push_cast; simp only [d]; simp [List.range_succ,nuclearRepulsion,sum_range_succ]; /-> ⊢ ‖nuc 0 - nuc 1‖⁻¹ + (‖nuc 0 - nuc 2‖⁻¹ + (‖nuc 0 - nuc 3‖⁻¹ + ‖nuc 0 - nuc 4‖⁻¹)) + (‖nuc 1 - nuc 2‖⁻¹ + (‖nuc 1 - nuc 3‖⁻¹ + ‖nuc 1 - nuc 4‖⁻¹) + (‖nuc 2 - nuc 3‖⁻¹ + ‖nuc 2 - nuc 4‖⁻¹ + ‖nuc 3 - nuc 4‖⁻¹)) = ‖nuc 0 - nuc 1‖⁻¹ + (‖nuc 0 - nuc 2‖⁻¹ + ‖nuc 1 - nuc 2‖⁻¹) + (‖nuc 0 - nuc 3‖⁻¹ + ‖nuc 1 - nuc 3‖⁻¹ + ‖nuc 2 - nuc 3‖⁻¹) + (‖nuc 0 - nuc 4‖⁻¹ + ‖nuc 1 - nuc 4‖⁻¹ + ‖nuc 2 - nuc 4‖⁻¹ + ‖nuc 3 - nuc 4‖⁻¹) -/ ring
set_option maxHeartbeats 2000000 in
lemma finAll (F : NG.Facts) (P : ∀ i<nn,0<ga i) (g0 : 0<gam) (g1 : gam<0.5) {L U : ℝ} (hL : L≤U) (hU : U-rep≤ -2.42) (hu : upS (U-rep)<0) (hl : 0<loS (L-rep)) : Claim L ∧ ¬Claim U := by
 have T (i) (h : i ∈ range nn) : Trial (gg i) := by have := P i (mem_range.1 h); unfold gg; /-> this : 0 < ga i  ⊢ Trial (gto (ga i) (cen i) 0) -/ fun_prop (disch := assumption)
 have C (c) : Trial (cmb c) := Trial.sum _ fun i h => by have := T i h; /-> c : ℕ → ℝ;  i : ℕ;  h : i ∈ range nn;  this : Trial (gg i)  ⊢ Trial fun x => c i * gg i x -/ fun_prop
 have eK (c d) : Kin (cmb c) (cmb d)=S2 fun i j => c i*Kin (gg i) (gg j)*d j := form₁_sum_sum (by fun_prop) _ _ _ _ T T
 have eP {V} (w : Weight V) (c d) : Pot V (cmb c) (cmb d)=S2 fun i j => c i*Pot V (gg i) (gg j)*d j := by
  have : form₁ V (cmb c) (cmb d)=S2 _ := form₁_sum_sum w _ _ c d T T
  --> this : form₁ V (cmb c) (cmb d) = S2 fun i j => c i * form₁ V (gg i) (gg j) * d j
  rw [fsplit w (C c) (C d),eK] at this
  --> this : (S2 fun i j => c i * Kin (gg i) (gg j) * d j) + Pot V (cmb c) (cmb d) = …
  rw [eq_sub_of_add_eq' this,S2s]
  --> ⊢ (S2 fun i j => c i * form₁ V (gg i) (gg j) * d j - c i * Kin (gg i) (gg j) * d j) = …
  exact sum_congr rfl fun i hi => sum_congr rfl fun j hj => by simp only [fsplit w (T i hi) (T j hj)]; /-> i : ℕ;  hi : i ∈ range nn;  j : ℕ;  hj : j ∈ range nn  ⊢ c i * (Kin (gg i) (gg j) + Pot V (gg i) (gg j)) * d j - c i * Kin (gg i) (gg j) * d j = c i * Pot V (gg i) (gg j) * d j -/ ring
 have eO (c d) : Ov (cmb c) (cmb d)=S2 fun i j => c i*Ov (gg i) (gg j)*d j := by simpa [potc] using eP (V:=fun _ => 1) (by fun_prop) c d
 have eW (a c d) : Wa a (cmb c) (cmb d)=S2 fun i j => c i*Wa a (gg i) (gg j)*d j := eP (by fun_prop) c d
 have eR (a c d) : Ra a (cmb c) (cmb d)=S2 fun i j => c i*Ra a (gg i) (gg j)*d j := eP (by fun_prop) c d
 have eC (c) : Cou (cmb c) (cmb c)=S2 fun i j => c i*c j*Cou (gg i) (gg j) := by
  have I (i hi j hj) := Electrostatics.integrable (T i hi).rapid (T j hj).rapid
  --> I : ∀ i ∈ range nn, ∀ j ∈ range nn, Integrable (fun p => gg i p.1 * gg j p.2 / ‖p.1 - p.2‖) volume
  refine (integral_prod _ (Electrostatics.integrable (C c).rapid (C c).rapid)).symm.trans ?_
  --> ⊢ ∫ (z : Space × Space), cmb c z.1 * cmb c z.2 / ‖z.1 - z.2‖ ∂volume.prod volume = …
  trans ∫ p : Space×Space,∑ i ∈ range nn,∑ j ∈ range nn,c i*c j*(gg i p.1*gg j p.2/‖p.1-p.2‖)
  --> ⊢ … = ∫ (p : Space × Space), ∑ i ∈ range nn, ∑ j ∈ range nn, c i * c j * (gg i p.1 * gg j p.2 / ‖p.1 - p.2‖)
  · congr 1; ext p; simp only [cmb,sum_mul_sum,sum_div]; /-> p : Space × Space  ⊢ ∑ x ∈ range nn, ∑ i ∈ range nn, c x * gg x p.1 * (c i * gg i p.2) / ‖p.1 - p.2‖ = … -/ exact sum_congr rfl fun _ _ => sum_congr rfl fun _ _ => by ring
  --> ⊢ ∫ (p : Space × Space), ∑ i ∈ range nn, ∑ j ∈ range nn, c i * c j * (gg i p.1 * gg j p.2 / ‖p.1 - p.2‖) = …
  rw [integral_finsetSum _ fun i hi => integrable_finsetSum _ fun j hj => (I i hi j hj).const_mul _]
  --> ⊢ ∑ i ∈ range nn, ∫ (a : Space × Space), ∑ i_1 ∈ range nn, c i * c i_1 * (gg i a.1 * gg i_1 a.2 / ‖a.1 - a.2‖) = …
  refine sum_congr rfl fun i hi => ?_
  --> i : ℕ;  hi : i ∈ range nn  ⊢ … = ∑ j ∈ range nn, (fun i j => c i * c j * Cou (gg i) (gg j)) i j
  rw [integral_finsetSum _ fun j hj => (I i hi j hj).const_mul _]
  --> ⊢ ∑ i_1 ∈ range nn, ∫ (a : Space × Space), … = …
  refine sum_congr rfl fun j hj => ?_
  --> j : ℕ;  hj : j ∈ range nn
  --> ⊢ ∫ (a : Space × Space), c i * c j * (gg i a.1 * gg j a.2 / ‖a.1 - a.2‖) = …
  rw [integral_const_mul]; /-> ⊢ c i * c j * ∫ (a : Space × Space), gg i a.1 * gg j a.2 / ‖a.1 - a.2‖ = … -/ exact congrArg _ (integral_prod _ (I i hi j hj))
 have sP (i j) : gP j i=gP i j := add_comm ..
 have sT (i j) : gT j i=gT i j := by unfold gT; rw [sP]; /-> ⊢ ga j * ga i / gP i j * ((gx j - gx i) * (gx j - gx i) + (gy j - gy i) * (gy j - gy i)) = ga i * ga j / gP i j * ((gx i - gx j) * (gx i - gx j) + (gy i - gy j) * (gy i - gy j)) -/ ring
 have sX (a i j) : gX a j i=gX a i j := by simp only [gX,gP,add_comm]
 have A : QQ (U-rep) (cmb cc) (cmb cc)<0 := by
  refine lt_of_eq_of_lt ?_ hu
  --> ⊢ QQ (U - rep) (cmb cc) (cmb cc) = upS (U - rep)
  simp only [QQ,sum_range_succ,sum_range_zero,zero_add,eK,eO,eW,S2a,S2s,S2m]
  --> ⊢ (S2 fun i j => cc i * Kin (gg i) (gg j) * cc j - (U - rep) * (cc i * Ov (gg i) (gg j) * cc j) - (cc i * Wa 0 (gg i) (gg j) * cc j + cc i * Wa 1 (gg i) (gg j) * cc j + cc i * Wa 2 (gg i) (gg j) * cc j + cc i * Wa 3 (gg i) (gg j) * cc j + cc i * Wa 4 (gg i) (gg j) * cc j)) = upS (U - rep)
  refine S2t _ (fun i j => up i j (U-rep)) fun i hi j hj => ?_
  --> i : ℕ;  hi : i < nn;  j : ℕ;  hj : j < nn
  --> ⊢ … + (cc j * Kin (gg j) (gg i) * cc i - (U - rep) * (cc j * Ov (gg j) (gg i) * cc i) - (cc j * Wa 0 (gg j) (gg i) * cc i + cc j * Wa 1 (gg j) (gg i) * cc i + cc j * Wa 2 (gg j) (gg i) * cc i + cc j * Wa 3 (gg j) (gg i) * cc i + cc j * Wa 4 (gg j) (gg i) * cc i)) = 2 * up i j (U - rep)
  have a := P i hi; have b := P j hj
  --> a : 0 < ga i;  b : 0 < ga j
  simp only [gKin,gO,gW,a,b,gK,sP i j,sT i j,sX _ i j]
  simp only [up,gX,gT,gP,sum_range_succ,sum_range_zero]; push_cast; generalize ga i+ga j=p; generalize exp _=e; /-> p e : ℝ  ⊢ (long) -/ ring
 refine ⟨finL fun f hf => ?_,finU (C cc) (by
  --> ⊢ Differentiable ℝ (cmb cc)
  have this (i : ℕ) : Differentiable ℝ (gg i) := (show ContDiff ℝ (⊤:ℕ∞) (gg i) by unfold gg; fun_prop).differentiable (by simp)
  unfold cmb; fun_prop) (by rwa [rep_ok])⟩
 --> f : Space → ℝ;  hf : Trial f  ⊢ 0 ≤ QQ (L - nuclearRepulsion nuclei) f f
 obtain ⟨z,hz,G⟩ := gap F g1
 --> z : Space → ℝ;  hz : Trial z
 --> G : ∀ (f : Space → ℝ), Trial f → form₁ (fun x => 2.42) z f = 0 → ∑ a ∈ range 5, Wa a f f ≤ (1 - gam) * (Kin f f + 2.42 * Ov f f)
 rw [rep_ok]
 --> ⊢ 0 ≤ QQ (L - rep) f f
 refine lowerB (χ:=fun a => cmb (dd a)) (C cc) (C fun i => uu i (L-rep)) (fun _ => C _) hz g0 (by linarith) hU ?_ G A (hl.le.trans_eq (Eq.symm ?_)) hf
 --> ⊢ ∀ (x : Space), cmb (fun i => uu i (L - rep)) x = -(L - rep) * cmb cc x - ∑ a ∈ range 5, cmb (dd a) x
 · intro x; simp only [cmb,uu,sub_mul,sum_sub_distrib,mul_sum,sum_mul,mul_assoc]; /-> x : Space  ⊢ ∑ x_1 ∈ range nn, -(L - rep) * (cc x_1 * gg x_1 x) - ∑ x_1 ∈ range nn, ∑ i ∈ range 5, dd i x_1 * gg x_1 x = ∑ i ∈ range nn, -(L - rep) * (cc i * gg i x) - ∑ a ∈ range 5, ∑ i ∈ range nn, dd a i * gg i x -/ rw [sum_comm]
 --> ⊢ (gam * QQ (L - rep) (cmb cc) (cmb cc) - cost (cmb cc) (cmb fun i => uu i (L - rep)) fun a => cmb (dd a)) = loS (L - rep)
 generalize L-rep=E
 --> E : ℝ
 --> ⊢ (gam * QQ E (cmb cc) (cmb cc) - cost (cmb cc) (cmb fun i => uu i E) fun a => cmb (dd a)) = loS E
 simp only [cost,QQ,sum_range_succ,sum_range_zero,zero_add,eK,eO,eW,eR,eC,S2a,S2s,S2m,S2d]
 refine S2t _ (fun i j => lo i j E) fun i hi j hj => ?_
 --> i : ℕ;  hi : i < nn;  j : ℕ;  hj : j < nn  ⊢ (long)
 have a := P i hi; have b := P j hj
 --> a : 0 < ga i;  b : 0 < ga j  ⊢ (long)
 simp only [Ra,Cou,gR,gC,gKin,gO,gW,a,b,gK,sP i j,sT i j,sX _ i j]
 simp only [lo,ft,uu,←gP.eq_1,←gT.eq_1,←gX.eq_1]
 simp only [sum_range_succ,sum_range_zero]; push_cast
 have : 0<gP i j := add_pos a b
 field
end
end

-- Module Main
def Main.Facts : Prop :=
  (∀ «i» : ℕ, «i» < (Numerics.«nn») → ((0 : ℝ) < (Numerics.«ga» «i»))) ∧
  ((0 : ℝ) < (Numerics.«gam»)) ∧
  ((Numerics.«gam») < (0.5 : ℝ)) ∧
  (((1.378956995747724807196321689599999 : ℝ) - Numerics.«rep») ≤ (-(2.42 : ℝ))) ∧
  (((∑ «i» ∈ Finset.range (Numerics.«nn»), (Numerics.«rb» «i» (0 : ℕ)))) < (0 : ℝ)) ∧
  ((0 : ℝ) < ((∑ «i» ∈ Finset.range (Numerics.«nn»), (Numerics.«rb» «i» (1 : ℕ))))) ∧
  (∀ «i» : ℕ, «i» < (Numerics.«nn») → ((Numerics.«row» «i» ((1.378956995747724807196321689599999 : ℝ) - Numerics.«rep») ((1.378956995747724807196312519599999 : ℝ) - Numerics.«rep»)) < (0 : ℝ))) ∧
  True
theorem Facts.NG (h : _root_.Facts) : NG.Facts :=
  ⟨h.1, trivial⟩
theorem Facts.Main (h : _root_.Facts) : Main.Facts := …  -- left out, as it's much like another proof
section
open Numerics Finset in
lemma row_eq (i U L) : row i U L=max (up i i U+2*(∑ j ∈ range i,up i j U)-rb i 0) (rb i 1-(lo i i L+2*∑ j ∈ range i,lo i j L)) := by
 simp only [row,up,lo,ft,fb]
theorem main : Facts → Claim (1.378956995747724807196312519599999) ∧ ¬Claim (1.378956995747724807196321689599999) := by
 intro h
 --> h : Facts
 obtain ⟨a,b,c,d,e,f,g,-⟩ := h.Main
 --> a : ∀ i < Numerics.nn, 0 < Numerics.ga i;  b : 0 < Numerics.gam;  c : Numerics.gam < 0.5
 --> d : 1.378956995747724807196321689599999 - Numerics.rep ≤ -2.42
 --> e : ∑ i ∈ Finset.range Numerics.nn, Numerics.rb i 0 < 0
 --> f : 0 < ∑ i ∈ Finset.range Numerics.nn, Numerics.rb i 1
 --> g : ∀ i < Numerics.nn, Numerics.row i (1.378956995747724807196321689599999 - Numerics.rep) (1.378956995747724807196312519599999 - Numerics.rep) < 0
 simp only [row_eq,max_lt_iff,sub_neg] at g
 --> g : ∀ i < Numerics.nn, Numerics.up i i … + 2 * ∑ j ∈ Finset.range i, Numerics.up i j (1.378956995747724807196321689599999 - Numerics.rep) < Numerics.rb i 0 ∧ Numerics.rb i 1 < Numerics.lo i i … + 2 * ∑ j ∈ Finset.range i, Numerics.lo i j (1.378956995747724807196312519599999 - Numerics.rep)
 exact finAll h.NG (by simpa using a) (by simpa using b) c (by norm_num) d (lt_of_le_of_lt (Finset.sum_le_sum fun i hi => (g i (by simpa using hi)).1.le) e) (lt_of_lt_of_le f (Finset.sum_le_sum fun i hi => (g i (by simpa using hi)).2.le))
end
```
